# BeHe³⁺: compton profile: bounds proved in Lean

## Problem

I want rigorous lower and upper bounds on the Fourier transform of the Compton profile in the ground state of BeHe³⁺ with its nuclei 2.8 bohr apart. That is the mean of Σ cos(pᵢ · s), where pᵢ is electron i's momentum in atomic units and s = (0, 0, 0.38) bohr. The Hamiltonian is the nonrelativistic Coulomb one, with fixed point nuclei, whose positions the Lean file below gives in bohr. If the lowest level is degenerate, I want the least value over its real wave functions.

## Result

The exact value is between 2.428880278 and 2.4289393541. The bounds differ by 0.0024% of the upper one.

## The claim in Lean 4

```lean
import Mathlib

open MeasureTheory

abbrev Space := EuclideanSpace ℝ (Fin 3)

/-- `N` quantum particles: their masses, their potential energy, and a condition on their wave function. -/
structure Particles (N : ℕ) where
  mass : Fin N → ℝ
  potential : (Fin N → Space) → ℝ
  Allowed : ((Fin N → Space) → ℝ) → Prop

def Particles.IsState {N : ℕ} (S : Particles N) (ψ : (Fin N → Space) → ℝ) : Prop :=
  ContDiff ℝ (⊤ : ℕ∞) ψ ∧ HasCompactSupport ψ ∧ S.Allowed ψ ∧ ∫ x, ψ x ^ 2 = 1

noncomputable def kinetic {N : ℕ} (mass : Fin N → ℝ) (ψ : (Fin N → Space) → ℝ)
    (x : Fin N → Space) : ℝ :=
  ∑ i, ∑ k, fderiv ℝ ψ x (Pi.single i (EuclideanSpace.single k 1)) ^ 2 / (2 * mass i)

noncomputable def Particles.energy {N : ℕ} (S : Particles N) (ψ : (Fin N → Space) → ℝ) : ℝ :=
  ∫ x, (kinetic S.mass ψ x + S.potential x * ψ x ^ 2)

noncomputable def Particles.groundEnergy {N : ℕ} (S : Particles N) : ℝ :=
  sInf (S.energy '' {ψ | S.IsState ψ})

/-- The Pauli principle for electrons, of which the first `up` have spin up and the rest spin down. -/
def Pauli {N : ℕ} (up : ℕ) (ψ : (Fin N → Space) → ℝ) : Prop :=
  ∀ i j : Fin N, i ≠ j → (i.val < up ↔ j.val < up) → ∀ x, ψ (x ∘ Equiv.swap i j) = -ψ x

/-- The Coulomb energy of electrons at `x`, among nuclei given as (charge, position). -/
noncomputable def coulomb {N : ℕ} (nuclei : List (ℝ × Space)) (x : Fin N → Space) : ℝ :=
  ∑ i, ((∑ j ∈ Finset.Iio i, 1 / ‖x i - x j‖) - (nuclei.map fun n => n.1 / ‖x i - n.2‖).sum)

/-- The Coulomb repulsion of the nuclei, with each pair counted once. -/
noncomputable def nuclearRepulsion : List (ℝ × Space) → ℝ
  | [] => 0
  | n :: rest => (rest.map fun m => n.1 * m.1 / ‖n.2 - m.2‖).sum + nuclearRepulsion rest

/-- `N` electrons, `up` of them with spin up, among fixed nuclei. -/
noncomputable def molecule (N up : ℕ) (nuclei : List (ℝ × Space)) : Particles N where
  mass _ := 1
  potential x := coulomb nuclei x + nuclearRepulsion nuclei
  Allowed := Pauli up

/-- The same particles, with a further condition on their wave function. -/
def Particles.restrict {N : ℕ} (S : Particles N) (P : ((Fin N → Space) → ℝ) → Prop) : Particles N :=
  { S with Allowed := fun ψ => S.Allowed ψ ∧ P ψ }

/-- The same particles, with `V` added to their potential energy. -/
def Particles.perturb {N : ℕ} (S : Particles N) (V : (Fin N → Space) → ℝ) : Particles N :=
  { S with potential := fun x => S.potential x + V x }

/-- The energy levels, by the min-max principle. They are counted from 0, with multiplicity. -/
noncomputable def Particles.level {N : ℕ} (S : Particles N) (k : ℕ) : ℝ :=
  sInf {E | ∃ ψ : Fin (k + 1) → (Fin N → Space) → ℝ, ∀ c : Fin (k + 1) → ℝ, ∑ a, c a ^ 2 = 1 →
    S.IsState (∑ a, c a • ψ a) ∧ S.energy (∑ a, c a • ψ a) ≤ E}

noncomputable def mean {N : ℕ} (f ψ : (Fin N → Space) → ℝ) : ℝ :=
  ∫ x, f x * ψ x ^ 2

/-- The value of `A` in the ground state, or its least value if there are several: the lower limit of
`A ψ` as the energy of `ψ` tends to the lowest. -/
noncomputable def Particles.groundValue {N : ℕ} (S : Particles N) (A : ((Fin N → Space) → ℝ) → ℝ) : ℝ :=
  sSup {a | ∃ ε > 0, ∀ ψ, S.IsState ψ → S.energy ψ ≤ S.groundEnergy + ε → a ≤ A ψ}

/-- The overlap of `ψ` with itself when one electron is moved by `s`, summed over the electrons. -/
noncomputable def autocorrelation {N : ℕ} (s : Space) (ψ : (Fin N → Space) → ℝ) : ℝ :=
  ∑ i, ∫ x, ψ x * ψ (Function.update x i (x i + s))

noncomputable def nuclei : List (ℝ × Space) :=
  [(4, !₂[0, 0, -0.933]), (2, !₂[0, 0, 1.867])]

noncomputable def quantity : ℝ :=
  (molecule 3 2 nuclei).groundValue (autocorrelation !₂[0, 0, 0.38])

def Claim (bound : ℝ) : Prop :=
  bound ≤ quantity
```

## Numerical facts

These assertions were checked in ball arithmetic. The proof assumes them, as the proposition `Facts` about exact real numbers, with their definitions in the namespace `Numerics`. A body of `...` stands for an array in the certificate.

```python
bits = 64
# Budgets of the reserve R, and the energy and observable of each fragment
def dW() -> Real: ...
def cS() -> Real: ...
def amp(s: Nat) -> Real: ...
def kap() -> Real: ...
def dl(c: Nat) -> Real: ...
def en0(n: Nat) -> Real: ...
def an0(n: Nat) -> Real: ...
def NN(n: Nat) -> Nat: ...
def N1() -> Nat: ...
def NX() -> Nat: ...
def KT(n: Nat) -> Nat: ...
def HG() -> Nat: ...
def sg(n: Nat, i: Nat, k: Nat, l: Nat) -> Real: ...
def ce(n: Nat, i: Nat, k: Nat) -> Real: ...
def cf(n: Nat, q: Nat, i: Nat) -> Real: ...
def fd(n: Nat, s: Nat, c: Nat, k: Nat, i: Nat) -> Real: ...
def rb(n: Nat, i: Nat, p: Nat, q: Nat) -> Real: ...
def tnode(n: Nat, t: Nat) -> Real: ...
def tw(n: Nat, t: Nat) -> Real: ...
def hcon(n: Nat) -> Real: ...
def hgrid(k: Nat) -> Real: ...
def am(n: Nat, s: Nat) -> Real: ...
def aW(s: Nat) -> Real: ...
def tau(n: Nat, q: Nat) -> Real: ...
def rd(q: Nat) -> Real: ...
def En(n: Nat) -> Real:
    return en0(1)+en0(2) if n==3 else en0(n)
def an(n: Nat) -> Real:
    return an0(1)+an0(2) if n==3 else an0(n)
@table(2)
def sn(s: Nat) -> Real:
    return real(1) if s==0 else -1
# Heat kernel bound of the resolvent. Index 0 serves the gap proof.
assert hgrid(0)==0 and all(0<hcon(n) and 0<KT(n) and tnode(n,0)==0 and 1<=hgrid(HG())*tw(n,0) and all(0<=tnode(n,t) and 0<=tw(n,t) for t in range(KT(n))) and all(1<=(hgrid(k)+hcon(n))*sum(tw(n,t)*exp(-tnode(n,t)*hgrid(k+1)) for t in range(KT(n))) for k in range(HG())) for n in range(4))
# Residual bounds for n = 1, 2, 3 electrons
def NT(n: Nat) -> Nat:
    return NN(n) if n==3 else NN(n)+N1()
def npm(n: Nat) -> Nat:
    return 6 if n==3 else n
def nc(n: Nat) -> Nat:
    return 2 if n==1 else 3
@table(4,6,3)
def pm(n: Nat, p: Nat, k: Nat) -> Nat:
    return ((p//n+1)*k+p)%n
def Dw(n: Nat, p: Nat) -> Real:
    return (real(4) if pm(n,p,1)==1 else -2) if n==3 else real(n)
@table(4,3)
def Zc(n: Nat, c: Nat) -> Real:
    return -4 if c==0 else -2 if c==1 else (real(1) if n==3 else 0.5)
@table(4,3,3,3)
def wv(n: Nat, c: Nat, k: Nat, l: Nat) -> Real:
    return (real(1) if l==(k+1)%n else 0)-(real(1) if l==(k+2)%n else 0) if c==2 else (real(1) if l==k else 0)
assert all(psd(n+1, lambda k,l: sg(n+1,i,k,l)-(0.000000000000000001 if k==l else 0)) and all(sg(n+1,i,k,l)==sg(n+1,i,l,k) for k in range(n+1) for l in range(n+1)) for n in range(3) for i in range(NT(n+1)))
@table(4,NX(),6,3,3,3)
def SW(n: Nat, j: Nat, p: Nat, c: Nat, k: Nat, l: Nat) -> Real:
    return sum(sg(n,j,pm(n,p,l),pm(n,p,m))*wv(n,c,k,m) for m in range(n))
@table(4,NX(),6,3,3)
def CW(n: Nat, j: Nat, p: Nat, c: Nat, k: Nat) -> Real:
    return sum(wv(n,c,k,m)*ce(n,j,pm(n,p,m)) for m in range(n))-(2.8 if c==1 else 0)
@table(2)
def sig(e: Nat) -> Real:
    return sn(e)*0.38
spi = 1/sqrt(pi)
def F0(x: Real) -> Real:
    return 2*spi*boys(0,x) if x<0.00001 else erf(sqrt(x))/sqrt(x)
@table(4,2,NX())
def cX(n: Nat, s: Nat, i: Nat) -> Real:
    return cf(n,0,i)+sn(s)*cf(n,1,i)
@table(4,2,NX())
def cy(n: Nat, s: Nat, i: Nat) -> Real:
    return sn(s)*1.25*cf(n,0,i)
@table(4,2,NX())
def cg(n: Nat, s: Nat, i: Nat) -> Real:
    return cf(n,2,i)+sn(s)*cf(n,3,i)-En(n)*cX(n,s,i)-an(n)*cy(n,s,i)+sum(Zc(n,c)*sum(fd(n,s,c,k,i) for k in range(n)) for c in range(nc(n)))
@table(4,2,3,3,NX())
def ct(n: Nat, s: Nat, c: Nat, k: Nat, i: Nat) -> Real:
    return cX(n,s,i)+(cf(n,4,i)+sn(s)*cf(n,5,i) if n==3 and c==2 and k!=1 else 0)
@table(4,2,NX())
def cz(n: Nat, q: Nat, i: Nat) -> Real:
    return cf(n,q,i)+cf(n,q+4,i)
def xx(x: Real, a: Real, b: Real) -> Real:
    return a*x+b/x
# Matrix elements between Gaussian i and the permuted Gaussian j. The functions ST and row repeat them as local tables.
def eM(n: Nat, i: Nat, p: Nat, j: Nat, t: Nat, k: Nat, l: Nat) -> Real:
    return sg(n,i,k,l)+sg(n,j,pm(n,p,k),pm(n,p,l))+2*tnode(n,t) if k==l else sg(n,i,k,l)+sg(n,j,pm(n,p,k),pm(n,p,l))
def eAd(n: Nat, i: Nat, p: Nat, j: Nat, t: Nat, k: Nat, l: Nat) -> Real:
    return eM(n,i,p,j,t,(l+1)%3,(k+1)%3)*eM(n,i,p,j,t,(l+2)%3,(k+2)%3)-eM(n,i,p,j,t,(l+1)%3,(k+2)%3)*eM(n,i,p,j,t,(l+2)%3,(k+1)%3) if n==3 else ((eM(n,i,p,j,t,1-k,1-k) if k==l else -eM(n,i,p,j,t,k,l)) if n==2 else 1)
def eDt(n: Nat, i: Nat, p: Nat, j: Nat, t: Nat) -> Real:
    return 1/sum(eM(n,i,p,j,t,0,k)*eAd(n,i,p,j,t,k,0) for k in range(n))
def eW(n: Nat, i: Nat, p: Nat, j: Nat, t: Nat, k: Nat, l: Nat) -> Real:
    return eDt(n,i,p,j,t)*eAd(n,i,p,j,t,k,l)
def ed(n: Nat, i: Nat, p: Nat, j: Nat, k: Nat) -> Real:
    return ce(n,i,k)-ce(n,j,pm(n,p,k))
def ev(n: Nat, i: Nat, p: Nat, j: Nat, t: Nat, k: Nat) -> Real:
    return sum(eW(n,i,p,j,t,k,l)*ed(n,i,p,j,l) for l in range(n))
def eh(n: Nat, i: Nat, p: Nat, j: Nat, t: Nat) -> Real:
    return exp(-sum(ed(n,i,p,j,k)*ev(n,i,p,j,t,k) for k in range(n)))*sqrt(eDt(n,i,p,j,t))*eDt(n,i,p,j,t)
def eb(n: Nat, i: Nat, p: Nat, j: Nat, t: Nat) -> Real:
    return 3*sum(eW(n,i,p,j,t,k,k) for k in range(n))-2*sum(ev(n,i,p,j,t,k)*ev(n,i,p,j,t,k) for k in range(n))
def eu(n: Nat, i: Nat, p: Nat, j: Nat, t: Nat, k: Nat) -> Real:
    return sum(eW(n,i,p,j,t,k,l)*ev(n,i,p,j,t,l) for l in range(n))
def eW2(n: Nat, i: Nat, p: Nat, j: Nat, t: Nat, k: Nat) -> Real:
    return sum(eW(n,i,p,j,t,k,l)*eW(n,i,p,j,t,k,l) for l in range(n))
def eE(n: Nat, i: Nat, p: Nat, j: Nat, t: Nat, k: Nat, e: Nat) -> Real:
    return exp(sig(e)*ev(n,i,p,j,t,k)*(-2)-0.1444*eW(n,i,p,j,t,k,k))
def eX(n: Nat, i: Nat, p: Nat, j: Nat, t: Nat, k: Nat, l: Nat) -> Real:
    return xx(exp(-0.2888*eW(n,i,p,j,t,k,l)),eE(n,i,p,j,t,k,0)*eE(n,i,p,j,t,l,0)+eE(n,i,p,j,t,k,1)*eE(n,i,p,j,t,l,1),eE(n,i,p,j,t,k,0)*eE(n,i,p,j,t,l,1)+eE(n,i,p,j,t,k,1)*eE(n,i,p,j,t,l,0))
def eA(n: Nat, i: Nat, p: Nat, j: Nat, t: Nat) -> Real:
    return 0.5*sum(eE(n,i,p,j,t,k,0)+eE(n,i,p,j,t,k,1) for k in range(n))
def eQ(n: Nat, i: Nat, p: Nat, j: Nat, t: Nat, q: Nat) -> Real:
    return real(1) if q==0 else eb(n,i,p,j,t) if q==1 else eb(n,i,p,j,t)*eb(n,i,p,j,t)+6*sum(eW2(n,i,p,j,t,k) for k in range(n))-8*sum(ev(n,i,p,j,t,k)*eu(n,i,p,j,t,k) for k in range(n)) if q==2 else eA(n,i,p,j,t) if q==3 else eb(n,i,p,j,t)*eA(n,i,p,j,t)-sum(0.76*eu(n,i,p,j,t,k)*(eE(n,i,p,j,t,k,0)-eE(n,i,p,j,t,k,1))+0.1444*eW2(n,i,p,j,t,k)*(eE(n,i,p,j,t,k,0)+eE(n,i,p,j,t,k,1)) for k in range(n)) if q==4 else 0.25*sum(2*sum(eX(n,i,p,j,t,k,l) for l in range(k))+eX(n,i,p,j,t,k,k) for k in range(n))
def eP(n: Nat, i: Nat, p: Nat, j: Nat, q: Nat) -> Real:
    return sum(tw(n,t)*eh(n,i,p,j,t)*eQ(n,i,p,j,t,q) for t in range(KT(n)))
def evr(n: Nat, i: Nat, p: Nat, j: Nat, c: Nat, k: Nat) -> Real:
    return sum(SW(n,i,0,c,k,l)*sum(eW(n,i,p,j,0,l,m)*SW(n,j,p,c,k,m) for m in range(n)) for l in range(n))
def emu(n: Nat, i: Nat, p: Nat, j: Nat, c: Nat, k: Nat) -> Real:
    return (CW(n,j,p,c,k)+sum(SW(n,j,p,c,k,l)*ev(n,i,p,j,0,l) for l in range(n)))**2
def esv(n: Nat, i: Nat, p: Nat, j: Nat, c: Nat, k: Nat) -> Real:
    return sqrt(evr(n,i,p,j,c,k))
def eV(n: Nat, i: Nat, p: Nat, j: Nat, c: Nat, k: Nat) -> Real:
    return F0(emu(n,i,p,j,c,k)/evr(n,i,p,j,c,k))/esv(n,i,p,j,c,k)
def eR(n: Nat, i: Nat, p: Nat, j: Nat, c: Nat, k: Nat) -> Real:
    return (emu(n,i,p,j,c,k)+evr(n,i,p,j,c,k)*0.5)*eV(n,i,p,j,c,k)+esv(n,i,p,j,c,k)*exp(-(emu(n,i,p,j,c,k)/evr(n,i,p,j,c,k)))*spi
def eH(n: Nat, i: Nat, p: Nat, j: Nat) -> Real:
    return eh(n,i,p,j,0)*(eb(n,i,p,j,0)+sum(Zc(n,c)*sum(eV(n,i,p,j,c,k) for k in range(n)) for c in range(nc(n)))-En(n))
def eoh(n: Nat, i: Nat, p: Nat, j: Nat, s: Nat) -> Real:
    return cg(n,s,i)*(cg(n,s,j)*eP(n,i,p,j,0)+cX(n,s,j)*eP(n,i,p,j,1)+cy(n,s,j)*eP(n,i,p,j,3))+cX(n,s,i)*(cg(n,s,j)*eP(n,i,p,j,1)+cX(n,s,j)*eP(n,i,p,j,2)+cy(n,s,j)*eP(n,i,p,j,4))+cy(n,s,i)*(cg(n,s,j)*eP(n,i,p,j,3)+cX(n,s,j)*eP(n,i,p,j,4)+cy(n,s,j)*eP(n,i,p,j,5))
def eof(n: Nat, i: Nat, p: Nat, j: Nat, s: Nat, c: Nat) -> Real:
    return eh(n,i,p,j,0)*sum(ct(n,s,c,k,i)*(ct(n,s,c,pm(n,p,k),j)*eV(n,i,p,j,c,k)-fd(n,s,c,pm(n,p,k),j))+fd(n,s,c,k,i)*(fd(n,s,c,pm(n,p,k),j)*eR(n,i,p,j,c,k)-ct(n,s,c,pm(n,p,k),j)) for k in range(n))
def eo(n: Nat, i: Nat, p: Nat, j: Nat, q: Nat) -> Real:
    return eoh(n,i,p,j,q) if q<2 else cz(n,q-2,i)*cz(n,q-2,j)*eh(n,i,p,j,0) if q<4 else cz(n,0,i)*cz(n,0,j)*eH(n,i,p,j) if q==4 else cz(n,0,i)*cz(n,0,j)*1.25*eh(n,i,p,j,0)*(eA(n,i,p,j,0)-an(n))+(cz(n,0,i)*cz(n,1,j)+cz(n,1,i)*cz(n,0,j))*eH(n,i,p,j) if q==5 else eof(n,i,p,j,q%2,q//2-3)
def ST(n: Nat, i: Nat, p: Nat, j: Nat, q: Nat) -> Real:
    @table(1,n,n)
    def lM(t: Nat, k: Nat, l: Nat) -> Real:
        return sg(n,i,k,l)+sg(n,j,pm(n,p,k),pm(n,p,l))+2*tnode(n,t) if k==l else sg(n,i,k,l)+sg(n,j,pm(n,p,k),pm(n,p,l))
    @table(1,n,n)
    def lAd(t: Nat, k: Nat, l: Nat) -> Real:
        return lM(t,(l+1)%3,(k+1)%3)*lM(t,(l+2)%3,(k+2)%3)-lM(t,(l+1)%3,(k+2)%3)*lM(t,(l+2)%3,(k+1)%3) if n==3 else ((lM(t,1-k,1-k) if k==l else -lM(t,k,l)) if n==2 else 1)
    @table(1)
    def lDt(t: Nat) -> Real:
        return 1/sum(lM(t,0,k)*lAd(t,k,0) for k in range(n))
    @table(1,n,n)
    def lW(t: Nat, k: Nat, l: Nat) -> Real:
        return lDt(t)*lAd(t,k,l)
    @table(n)
    def ld(k: Nat) -> Real:
        return ce(n,i,k)-ce(n,j,pm(n,p,k))
    @table(1,n)
    def lv(t: Nat, k: Nat) -> Real:
        return sum(lW(t,k,l)*ld(l) for l in range(n))
    @table(1)
    def lh(t: Nat) -> Real:
        return exp(-sum(ld(k)*lv(t,k) for k in range(n)))*sqrt(lDt(t))*lDt(t)
    def lb(t: Nat) -> Real:
        return 3*sum(lW(t,k,k) for k in range(n))-2*sum(lv(t,k)*lv(t,k) for k in range(n))
    return lh(0) if q==0 else lh(0)*lb(0)
def erow(n: Nat, i: Nat, p: Nat) -> Real:
    @table(i+1,KT(n),n,n)
    def lM(j: Nat, t: Nat, k: Nat, l: Nat) -> Real:
        return sg(n,i,k,l)+sg(n,j,pm(n,p,k),pm(n,p,l))+2*tnode(n,t) if k==l else sg(n,i,k,l)+sg(n,j,pm(n,p,k),pm(n,p,l))
    @table(i+1,KT(n),n,n)
    def lAd(j: Nat, t: Nat, k: Nat, l: Nat) -> Real:
        return lM(j,t,(l+1)%3,(k+1)%3)*lM(j,t,(l+2)%3,(k+2)%3)-lM(j,t,(l+1)%3,(k+2)%3)*lM(j,t,(l+2)%3,(k+1)%3) if n==3 else ((lM(j,t,1-k,1-k) if k==l else -lM(j,t,k,l)) if n==2 else 1)
    @table(i+1,KT(n))
    def lDt(j: Nat, t: Nat) -> Real:
        return 1/sum(lM(j,t,0,k)*lAd(j,t,k,0) for k in range(n))
    @table(i+1,KT(n),n,n)
    def lW(j: Nat, t: Nat, k: Nat, l: Nat) -> Real:
        return lDt(j,t)*lAd(j,t,k,l)
    @table(i+1,n)
    def ld(j: Nat, k: Nat) -> Real:
        return ce(n,i,k)-ce(n,j,pm(n,p,k))
    @table(i+1,KT(n),n)
    def lv(j: Nat, t: Nat, k: Nat) -> Real:
        return sum(lW(j,t,k,l)*ld(j,l) for l in range(n))
    @table(i+1,KT(n))
    def lh(j: Nat, t: Nat) -> Real:
        return exp(-sum(ld(j,k)*lv(j,t,k) for k in range(n)))*sqrt(lDt(j,t))*lDt(j,t)
    @table(i+1,KT(n))
    def lb(j: Nat, t: Nat) -> Real:
        return 3*sum(lW(j,t,k,k) for k in range(n))-2*sum(lv(j,t,k)*lv(j,t,k) for k in range(n))
    @table(i+1,KT(n),n)
    def lu(j: Nat, t: Nat, k: Nat) -> Real:
        return sum(lW(j,t,k,l)*lv(j,t,l) for l in range(n))
    @table(i+1,KT(n),n)
    def lW2(j: Nat, t: Nat, k: Nat) -> Real:
        return sum(lW(j,t,k,l)*lW(j,t,k,l) for l in range(n))
    @table(i+1,KT(n),n,2)
    def lE(j: Nat, t: Nat, k: Nat, e: Nat) -> Real:
        return exp(sig(e)*lv(j,t,k)*(-2)-0.1444*lW(j,t,k,k))
    def lX(j: Nat, t: Nat, k: Nat, l: Nat) -> Real:
        return xx(exp(-0.2888*lW(j,t,k,l)),lE(j,t,k,0)*lE(j,t,l,0)+lE(j,t,k,1)*lE(j,t,l,1),lE(j,t,k,0)*lE(j,t,l,1)+lE(j,t,k,1)*lE(j,t,l,0))
    @table(i+1,KT(n))
    def lA(j: Nat, t: Nat) -> Real:
        return 0.5*sum(lE(j,t,k,0)+lE(j,t,k,1) for k in range(n))
    def lQ(j: Nat, t: Nat, q: Nat) -> Real:
        return real(1) if q==0 else lb(j,t) if q==1 else lb(j,t)*lb(j,t)+6*sum(lW2(j,t,k) for k in range(n))-8*sum(lv(j,t,k)*lu(j,t,k) for k in range(n)) if q==2 else lA(j,t) if q==3 else lb(j,t)*lA(j,t)-sum(0.76*lu(j,t,k)*(lE(j,t,k,0)-lE(j,t,k,1))+0.1444*lW2(j,t,k)*(lE(j,t,k,0)+lE(j,t,k,1)) for k in range(n)) if q==4 else 0.25*sum(2*sum(lX(j,t,k,l) for l in range(k))+lX(j,t,k,k) for k in range(n))
    @table(i+1,6)
    def lP(j: Nat, q: Nat) -> Real:
        return sum(tw(n,t)*lh(j,t)*lQ(j,t,q) for t in range(KT(n)))
    @table(i+1,nc(n),n)
    def lvr(j: Nat, c: Nat, k: Nat) -> Real:
        return sum(SW(n,i,0,c,k,l)*sum(lW(j,0,l,m)*SW(n,j,p,c,k,m) for m in range(n)) for l in range(n))
    @table(i+1,nc(n),n)
    def lmu(j: Nat, c: Nat, k: Nat) -> Real:
        return (CW(n,j,p,c,k)+sum(SW(n,j,p,c,k,l)*lv(j,0,l) for l in range(n)))**2
    @table(i+1,nc(n),n)
    def lsv(j: Nat, c: Nat, k: Nat) -> Real:
        return sqrt(lvr(j,c,k))
    @table(i+1,nc(n),n)
    def lV(j: Nat, c: Nat, k: Nat) -> Real:
        return F0(lmu(j,c,k)/lvr(j,c,k))/lsv(j,c,k)
    @table(i+1,nc(n),n)
    def lR(j: Nat, c: Nat, k: Nat) -> Real:
        return (lmu(j,c,k)+lvr(j,c,k)*0.5)*lV(j,c,k)+lsv(j,c,k)*exp(-(lmu(j,c,k)/lvr(j,c,k)))*spi
    @table(i+1)
    def lH(j: Nat) -> Real:
        return lh(j,0)*(lb(j,0)+sum(Zc(n,c)*sum(lV(j,c,k) for k in range(n)) for c in range(nc(n)))-En(n))
    def loh(j: Nat, s: Nat) -> Real:
        return cg(n,s,i)*(cg(n,s,j)*lP(j,0)+cX(n,s,j)*lP(j,1)+cy(n,s,j)*lP(j,3))+cX(n,s,i)*(cg(n,s,j)*lP(j,1)+cX(n,s,j)*lP(j,2)+cy(n,s,j)*lP(j,4))+cy(n,s,i)*(cg(n,s,j)*lP(j,3)+cX(n,s,j)*lP(j,4)+cy(n,s,j)*lP(j,5))
    def lof(j: Nat, s: Nat, c: Nat) -> Real:
        return lh(j,0)*sum(ct(n,s,c,k,i)*(ct(n,s,c,pm(n,p,k),j)*lV(j,c,k)-fd(n,s,c,pm(n,p,k),j))+fd(n,s,c,k,i)*(fd(n,s,c,pm(n,p,k),j)*lR(j,c,k)-ct(n,s,c,pm(n,p,k),j)) for k in range(n))
    def lo(j: Nat, q: Nat) -> Real:
        return loh(j,q) if q<2 else cz(n,q-2,i)*cz(n,q-2,j)*lh(j,0) if q<4 else cz(n,0,i)*cz(n,0,j)*lH(j) if q==4 else cz(n,0,i)*cz(n,0,j)*1.25*lh(j,0)*(lA(j,0)-an(n))+(cz(n,0,i)*cz(n,1,j)+cz(n,1,i)*cz(n,0,j))*lH(j) if q==5 else lof(j,q%2,q//2-3)
    return sum(abs(Dw(n,p)*(2*sum(lo(j,q) for j in range(i))+lo(i,q))-rb(n,i,p,q)) for q in range(6+2*nc(n)))
@table(4,NX())
def rows(n: Nat, i: Nat) -> Real:
    return sum(erow(n,i,p) for p in range(npm(n))) if i<NN(n) else 0
@table(4)
def err(n: Nat) -> Real:
    return show(sum(rows(n,i) for i in range(NN(n))))
@table(4,12)
def out(n: Nat, q: Nat) -> Real:
    return sum(rb(n,i,p,q) for i in range(NN(n)) for p in range(npm(n)))
def dz(n: Nat, c: Nat) -> Real:
    return dl(c)*abs(Zc(n,c))
assert 0<kap() and all(0<dl(c) for c in range(3)) and all(hcon(n+1)==2 for n in range(3)) and -18<=En(3) and En(3)<=0 and 0<=an(3) and an(3)<=2.5
assert all(0<am(n+1,s) and show((out(n+1,s)+err(n+1))/kap()+sum(Zc(n+1,c)**2/dz(n+1,c)*(out(n+1,6+2*c+s)+err(n+1)) for c in range(nc(n+1))))<=am(n+1,s)**2 for n in range(3) for s in range(2))
# Distance between the product of the fragments and its short expansion
assert N1()<=NN(3) and all(cf(3,q+2,N1()+i)==0 for q in range(4) for i in range(NN(3)-N1()))
assert all(sg(3,i,1,1)==sg(1,NN(1)+i,0,0) and ce(3,i,1)==ce(1,NN(1)+i,0) and all(ce(3,i,2*k)==ce(2,NN(2)+i,k) and sg(3,i,1,2*k)==0 and sg(3,i,2*k,1)==0 and all(sg(3,i,2*k,2*l)==sg(2,NN(2)+i,k,l) for l in range(2)) for k in range(2)) for i in range(N1()))
@table(2,2,NX(),NX())
def Pr(m: Nat, q: Nat, i: Nat, j: Nat) -> Real:
    return sum(Dw(m+1,p)*ST(m+1,i,p,j,q) for p in range(npm(m+1))) if j<=i and i<NT(m+1) else 0
def Ps(m: Nat, q: Nat, i: Nat, j: Nat) -> Real:
    return Pr(m,q,i,j) if j<=i else Pr(m,q,j,i)
@table(2,2,NX(),4)
def Vc(m: Nat, q: Nat, i: Nat, a: Nat) -> Real:
    return sum(cf(m+1,a,j)*Ps(m,q,i,j) for j in range(NN(m+1)))
@table(2,2,4,4)
def Gr(m: Nat, q: Nat, a: Nat, b: Nat) -> Real:
    return sum(cf(m+1,a,i)*Vc(m,q,i,b) for i in range(NN(m+1)))
def Cc(x: Real, y: Real, z: Real, w: Real, a: Nat, b: Nat) -> Real:
    return (x if a+b==0 else y if a+b==1 else -w if a+b==3 else -z if a*b==0 else real(0))
def be(x: Real, y: Real, z: Real, w: Real, i: Nat) -> Real:
    return x*cf(3,4,i)+y*cf(3,5,i)+z*cf(3,2,i)+w*cf(3,3,i)
def dis(q: Nat, r: Nat, x: Real, y: Real, z: Real, w: Real) -> Real:
    @table(N1())
    def t(i: Nat) -> Real:
        return be(x,y,z,w,i)
    return show(sum(Cc(x,y,z,w,a//4,a%4)*Cc(x,y,z,w,b//4,b%4)*(Gr(1,q,a//4,b//4)*Gr(0,r,a%4,b%4)) for a in range(16) for b in range(16))-2*sum(t(i)*Cc(x,y,z,w,b//4,b%4)*(Vc(1,q,NN(2)+i,b//4)*Vc(0,r,NN(1)+i,b%4)) for i in range(N1()) for b in range(16))+sum(t(i)*t(j)*(Ps(1,q,NN(2)+i,NN(2)+j)*Ps(0,r,NN(1)+i,NN(1)+j)) for i in range(N1()) for j in range(N1())))
def amm(s: Nat) -> Real:
    return am(3,s)+2*(am(2,s)*tau(1,0)+(am(2,0)+am(2,1))/2*tau(1,1)+am(1,s)*tau(2,0)+(am(1,0)+am(1,1))/2*tau(2,1))
assert all(0<tau(m+1,q) and Gr(m,0,q,q)<=tau(m+1,q)**2 for m in range(2) for q in range(2))
assert all(0<dW() and 0<cS() and 0<=amp(s) and 8/dW()*(dis(0,1,1,sn(s),0,0)/14+7*dis(0,0,1,sn(s),0,0))<=aW(s) and amm(s)**2+aW(s)+4*dis(0,0,0,0,1,sn(s))/cS()<=amp(s)**2 for s in range(2))
@table(2)
def dT(q: Nat) -> Real:
    return 4*(dis(1,0,1-real(q),q,0,0)+dis(0,1,1-real(q),q,0,0))
@table(2)
def dS(q: Nat) -> Real:
    return 4*dis(0,0,1-real(q),q,0,0)
def dN(q: Nat) -> Real:
    return 1.06*dT(q)+50*dS(q)
assert all(0<=rd(q) and dS(q)<=0.00000005 and kap()*(dT(q)+2*dS(q))+cS()*dS(q)+(4*dl(0)+2*dl(1)+dl(2)+dW())*(dT(q)/14+21*dS(q))<=rd(q)**2 for q in range(2))
def MM(s: Nat) -> Real:
    return amp(s)**2-(out(3,4)+sn(s)*out(3,5)-2*err(3))+2*amp(s)*rd(0)+(amp(0)+amp(1))*rd(1)+3*dN(0)+dN(1)/2
assert out(3,4)+err(3)<0 and 0.9999<=out(3,2)-err(3) and out(3,3)+err(3)<=0.015 and all(amp(s)<=0.01 and 0<=MM(s) and MM(s)<=0.00004 for s in range(2))
assert 2.428880278<=show(an(3)-(1.012*MM(0)+0.000000001)/1.25) and show(an(3)+(1.012*MM(1)+0.000000001)/1.25)<=2.428939354
# ---- Spectral gap. Step 1: pointwise conditions for the Gaussian Poincare inequalities
def NB() -> Nat: ...
def JJ() -> Nat: ...
def NO() -> Nat: ...
def NQ() -> Nat: ...
def NR() -> Nat: ...
def rng(j: Nat) -> Nat: ...
def ng(a: Nat) -> Nat: ...
def NPr() -> Nat: ...
def pa(p: Nat) -> Nat: ...
def pb(p: Nat) -> Nat: ...
def bs(i: Nat) -> Real: ...
def bc(i: Nat, a: Nat) -> Real: ...
def pw(j: Nat) -> Real: ...
def grid(a: Nat, k: Nat) -> Real: ...
def rs(r: Nat) -> Real: ...
def rz(r: Nat) -> Real: ...
def th() -> Real: ...
def cz0() -> Real: ...
def raw(k: Nat, p: Nat) -> Real: ...
def XC(s: Nat, c: Nat, i: Nat, y: Nat) -> Real: ...
def MU(s: Nat, k: Nat, y: Nat) -> Real: ...
def NM(s: Nat, a: Nat, b: Nat) -> Real: ...
def YY(a: Nat, b: Nat) -> Real: ...
def k1(s: Nat) -> Real: ...
def d1(s: Nat, c: Nat) -> Real: ...
def es(s: Nat) -> Real: ...
def ze(s: Nat) -> Real: ...
def psg(a: Nat, b: Nat) -> Real: ...
assert all(0<bs(i) for i in range(NB())) and NQ()+JJ()<=NB() and all(0<=pw(j) and rng(j)<NR() and bs(NQ()+j)==rs(rng(j)) and bc(NQ()+j,2)==rz(rng(j)) for j in range(JJ()))
# Cell k of axis a lies between grid points k-1 and k; cells 0 and ng(a) are unbounded
def near(a: Nat, k: Nat, c: Real) -> Real:
    return max(real(0) if k==0 else max(grid(a,k-1)-c,0), real(0) if k==ng(a) else c-grid(a,k))**2
def gb(e: Nat, a: Nat, k: Nat, c: Real, s: Real) -> Real:
    return exp(-(near(a,k,c)/s)) if e==1 else (real(0) if k==0 or k==ng(a) else exp(-(max((grid(a,k-1)-c)**2,(grid(a,k)-c)**2)/s)))
@table(2,2,ng(0)+1,JJ())
def gxy(e: Nat, a: Nat, k: Nat, j: Nat) -> Real:
    return gb(e,0,k,bc(NQ()+j,a),bs(NQ()+j))
@table(2,ng(1)+1,NR())
def gz(e: Nat, k: Nat, r: Nat) -> Real:
    return gb(e,1,k,rz(r),rs(r))
@table(2,JJ())
def pww(e: Nat, j: Nat) -> Real:
    return pi**2/8*bs(NQ()+j)*pw(j) if e==1 else pw(j)
@table(2,ng(1)+1)
def nz(c: Nat, k: Nat) -> Real:
    return near(1,k,2.8 if c==1 else 0)
@table(ng(0)+1)
def nx(k: Nat) -> Real:
    return near(0,k,0)
def rst(r: Nat) -> Nat: ...
def rbin(a: Nat, b: Nat) -> Nat: ...
def NBin() -> Nat: ...
def rho2(q: Nat) -> Real: ...
def tb(e: Nat, q: Nat, r: Nat) -> Real: ...
def rsum(e: Nat, a: Nat, b: Nat, r: Nat) -> Real:
    return sum(pww(e,rst(r)+k)*gxy(e,0,a,rst(r)+k)*gxy(e,1,b,rst(r)+k) for k in range(rst(r+1)-rst(r)))
assert rst(0)==0 and rst(NR())==JJ() and all(rst(r)<=rst(r+1) and all(rng(rst(r)+k)==r for k in range(rst(r+1)-rst(r))) for r in range(NR())) and all(rbin(a,b)<NBin() and rho2(rbin(a,b))<=nx(a)+nx(b) and all(tb(0,rbin(a,b),r)<=rsum(0,a,b,r) and rsum(1,a,b,r)<=tb(1,rbin(a,b),r) for r in range(NR())) for a in range(ng(0)+1) for b in range(ng(0)+1)) and all(4/max(sqrt(rho2(q)+nz(0,k)),0.004)+2/max(sqrt(rho2(q)+nz(1,k)),0.004)<=cz0()+sum(tb(0,q,r)*gz(0,k,r) for r in range(NR())) and sum(tb(1,q,r)*gz(1,k,r) for r in range(NR()))<=th() for q in range(NBin()) for k in range(ng(1)+1))
# Step 2: a finite rank lower bound on the one-electron Hamiltonian
def hker(a: Nat, t: Real, i: Nat, j: Nat, z: Real) -> Real:
    w = 1/(bs(i)+bs(j)+2*t)
    d = w*((bc(i,0)-bc(j,0))**2+(bc(i,1)-bc(j,1))**2+(bc(i,2)-bc(j,2)+z)**2)
    return exp(-d)*sqrt(w)**3*(real(1) if a==0 else w*(3-2*d) if a==1 else w*w*((3-2*d)**2+6-8*d))
def hsh(a: Nat, b: Nat, t: Real, i: Nat, j: Nat) -> Real:
    return hker(a,t,i,j,0) if b==0 else (hker(a,t,i,j,0.38)+hker(a,t,i,j,-0.38))/2 if b==1 else (hker(a,t,i,j,0.76)+2*hker(a,t,i,j,0)+hker(a,t,i,j,-0.76))/4
def couN(v: Real, q: Real) -> Real:
    return F0(q/v)/sqrt(v)
def radN(v: Real, q: Real) -> Real:
    return (q+v/2)*couN(v,q)+sqrt(v)*exp(-(q/v))*spi
def pv(i: Nat, j: Nat) -> Real:
    return bs(i)*bs(j)/(bs(i)+bs(j))
def pc(i: Nat, j: Nat, a: Nat) -> Real:
    return bc(j,a)+bs(j)/(bs(i)+bs(j))*(bc(i,a)-bc(j,a))
def pq(c: Nat, i: Nat, j: Nat) -> Real:
    return pc(i,j,0)**2+pc(i,j,1)**2+(pc(i,j,2)-(2.8 if c==1 else 0))**2
@table(NB(),NB())
def S1(i: Nat, j: Nat) -> Real:
    return hsh(0,0,0,i,j)
@table(2,NB(),NB())
def V1(c: Nat, i: Nat, j: Nat) -> Real:
    return S1(i,j)*couN(pv(i,j),pq(c,i,j))
@table(2,NB(),NB())
def R1(c: Nat, i: Nat, j: Nat) -> Real:
    return S1(i,j)*radN(pv(i,j),pq(c,i,j))
@table(6,NB(),NB())
def K1(q: Nat, i: Nat, j: Nat) -> Real:
    return sum(tw(0,t)*(hsh(q,0,tnode(0,t),i,j) if q<3 else hsh(q-3,1,tnode(0,t),i,j) if q<5 else hsh(0,2,tnode(0,t),i,j)) for t in range(KT(0)))
@table(NO(),NO())
def RS(k: Nat, l: Nat) -> Real:
    return sum(raw(k,p)*raw(l,q)*S1(p,q) for p in range(NQ()) for q in range(NQ()))
# Gram-Schmidt
@table(NO(),NO())
def GU(k: Nat, p: Nat) -> Real:
    return (real(1) if p==k else 0)-sum(sum(GU(l,b)*RS(k,b) for b in range(NO()))/sum(GU(l,a)*GU(l,b)*RS(a,b) for a in range(NO()) for b in range(NO()))*GU(l,p) for l in range(k))
@table(NO())
def GN(l: Nat) -> Real:
    return sum(GU(l,a)*GU(l,b)*RS(a,b) for a in range(NO()) for b in range(NO()))
assert 1<NO() and all(0<GN(l) for l in range(NO()))
@table(NO(),NQ())
def OC(k: Nat, p: Nat) -> Real:
    return 1/sqrt(GN(k))*sum(GU(k,a)*raw(a,p) for a in range(NO()))
NY = NO()+JJ()
def FC(k: Nat, i: Nat) -> Real:
    return (OC(k,i) if i<NQ() else 0) if k<NO() else (real(1) if i==NQ()+(k-NO()) else 0)
def Z1(c: Nat) -> Real:
    return (real(2) if c==1 else 4)*(1+dl(c))
@table(2,NY)
def ww(s: Nat, k: Nat) -> Real:
    return real(0) if k<NO() else ze(s)*(pw(k-NO())*sqrt(bs(NQ()+(k-NO())))**3)
def KX(s: Nat, i: Nat, j: Nat) -> Real:
    return (1-kap())*hsh(1,0,0,i,j)+sn(s)*1.25*hsh(0,1,0,i,j)-es(s)*S1(i,j)-Z1(0)*V1(0,i,j)-Z1(1)*V1(1,i,j)-(Z1(0)**2/d1(s,0)*V1(0,i,j)+Z1(1)**2/d1(s,1)*V1(1,i,j))-((1-kap())**2*K1(2,i,j)+2*(1-kap())*(sn(s)*1.25)*K1(4,i,j)+(sn(s)*1.25)**2*K1(5,i,j))/k1(s)
@table(2,2,NB(),NB())
def KK(s: Nat, q: Nat, i: Nat, j: Nat) -> Real:
    return KX(s,i,j) if q==0 else (1-kap())*K1(1,i,j)+sn(s)*1.25*K1(3,i,j)
@table(NY,NB())
def FS(k: Nat, i: Nat) -> Real:
    return sum(FC(k,j)*S1(j,i) for j in range(NB()))
@table(2,NB(),NY)
def GC(s: Nat, i: Nat, y: Nat) -> Real:
    return -es(s)*XC(s,0,i,y)-Z1(0)*XC(s,1,i,y)-Z1(1)*XC(s,2,i,y)-sum(FC(k,i)*MU(s,k,y) for k in range(NY))
@table(2,NY,NY)
def EY(s: Nat, k: Nat, y: Nat) -> Real:
    return (real(1) if y==k else 0)-sum(FS(k,i)*XC(s,0,i,y) for i in range(NB()))
@table(2,NB(),NY)
def SX(s: Nat, i: Nat, y: Nat) -> Real:
    return sum(S1(i,j)*XC(s,0,j,y) for j in range(NB()))
@table(2,NB(),NY)
def T0(s: Nat, i: Nat, y: Nat) -> Real:
    return sum(KK(s,0,i,j)*XC(s,0,j,y) for j in range(NB()))
@table(2,2,NB(),NY)
def T1(s: Nat, c: Nat, i: Nat, y: Nat) -> Real:
    return Z1(c)**2/d1(s,c)*(2*SX(s,i,y)-sum(R1(c,i,j)*XC(s,c+1,j,y) for j in range(NB())))
@table(2,NB(),NY)
def T2(s: Nat, i: Nat, y: Nat) -> Real:
    return 1/k1(s)*(sum(K1(0,i,j)*GC(s,j,y) for j in range(NB()))+2*sum(KK(s,1,i,j)*XC(s,0,j,y) for j in range(NB())))
@table(2,NY,NY)
def T3(s: Nat, k: Nat, y: Nat) -> Real:
    return 2*MU(s,k,y)-ww(s,k)*EY(s,k,y)
assert all(0<k1(s) and 0<=ze(s) and all(0<d1(s,c) and Z1(c)+d1(s,c)<=ze(s)*(real(2) if c==1 else 4) for c in range(2)) and ze(s)*(th()+0.048)+k1(s)+(0.1805 if s==0 else 0)<=1-kap() and ze(s)*cz0()+k1(s)*hcon(0)<=sn(s)*1.25-es(s) for s in range(2))
assert all(psd(NY, lambda x,y: sum(XC(s,0,i,x)*T0(s,i,y) for i in range(NB()))+sum(XC(s,1,i,x)*T1(s,0,i,y) for i in range(NB()))+sum(XC(s,2,i,x)*T1(s,1,i,y) for i in range(NB()))-sum(GC(s,i,x)*T2(s,i,y) for i in range(NB()))+sum(EY(s,k,x)*T3(s,k,y) for k in range(NY))-(NM(s,x,y) if x<NO() and y<NO() else 0)) for s in range(2))
# Step 3: a finite rank lower bound on the repulsion, and the three-electron matrix
@table(NQ(),NQ(),3)
def pct(p: Nat, q: Nat, a: Nat) -> Real:
    return pc(p,q,a)
@table(NQ(),NQ())
def pvt(p: Nat, q: Nat) -> Real:
    return pv(p,q)
@table(NQ(),NQ(),NQ(),NQ())
def I0(p: Nat, q: Nat, r: Nat, t: Nat) -> Real:
    return S1(p,r)*S1(q,t)*radN(pvt(p,r)+pvt(q,t),sum((pct(p,r,a)-pct(q,t,a))**2 for a in range(3)))
@table(NQ(),NQ(),NQ(),NO())
def I1(p: Nat, q: Nat, r: Nat, d: Nat) -> Real:
    return sum(OC(d,t)*I0(p,q,r,t) for t in range(NQ()))
@table(NQ(),NQ(),NO(),NO())
def I2(p: Nat, q: Nat, c: Nat, d: Nat) -> Real:
    return sum(OC(c,r)*I1(p,q,r,d) for r in range(NQ()))
@table(NQ(),NO(),NO(),NO())
def I3(p: Nat, b: Nat, c: Nat, d: Nat) -> Real:
    return sum(OC(b,q)*I2(p,q,c,d) for q in range(NQ()))
@table(NO(),NO(),NO(),NO())
def I4(a: Nat, b: Nat, c: Nat, d: Nat) -> Real:
    return sum(OC(a,p)*I3(p,b,c,d) for p in range(NQ()))
N2 = NO()*NO()
@table(N2,N2)
def RY(a: Nat, y: Nat) -> Real:
    return 2*(real(1) if y==a else 0)-sum(I4(a//NO(),a%NO(),b//NO(),b%NO())*YY(b,y) for b in range(N2))
@table(N2,N2)
def WW(x: Nat, y: Nat) -> Real:
    return sum(YY(a,x)*RY(a,y) for a in range(N2))
MO = NO()+1
@table(2,MO,MO)
def Nx(s: Nat, a: Nat, b: Nat) -> Real:
    return NM(s,a,b) if a<NO() and b<NO() else 0
@table(MO,MO,MO,MO)
def Wx(a: Nat, b: Nat, c: Nat, d: Nat) -> Real:
    return (1-dl(2)-dW())*WW(a*NO()+b,c*NO()+d) if a<NO() and b<NO() and c<NO() and d<NO() else 0
@table(2)
def al(s: Nat) -> Real:
    return 3*es(s)-sn(s)*1.25*an(3)-En(3)-2*kap()-cS()-0.005
def M3(s: Nat, a: Nat, b: Nat, c: Nat, d: Nat, e: Nat, f: Nat) -> Real:
    return ((Wx(a,b,d,e)+((Nx(s,a,d)+(al(s) if a==d else 0)) if b==e else 0)+(Nx(s,b,e) if a==d else 0)) if c==f else 0)+((Wx(a,c,d,f)+(Nx(s,c,f) if a==d else 0)) if b==e else 0)+(Wx(b,c,e,f) if a==d else 0)
@table(NPr())
def pt(p: Nat) -> Real:
    return real(1) if pa(p)<NO() and pb(p)<NO() else 0
def Mh(s: Nat, a: Nat, b: Nat, c: Nat, q: Nat, f: Nat) -> Real:
    return M3(s,a,b,c,pa(q),pb(q),f)-pt(q)*M3(s,a,b,c,pb(q),pa(q),f)
assert dl(2)+dW()<=1 and pa(0)==0 and pb(0)==1 and all(pa(p)<MO and pb(p)<MO for p in range(NPr())) and all(sum(((real(1) if a==pa(p) and b==pb(p) else 0)-pt(p)*(real(1) if a==pb(p) and b==pa(p) else 0)) if c==pa(p) and d==pb(p) else 0 for p in range(NPr()))==(real(1) if c==a and d==b else 0)-psg(a,b)*((real(1) if c==a and d==b else 0)+(real(1) if c==b and d==a else 0)) and (psg(a,b)==0 or (a<NO() and b<NO())) for a in range(MO) for b in range(MO) for c in range(MO) for d in range(MO))
assert all(psd(NPr()*MO, lambda x,y: Mh(s,pa(x//MO),pb(x//MO),x%MO,y//MO,y%MO)-pt(x//MO)*Mh(s,pb(x//MO),pa(x//MO),x%MO,y//MO,y%MO)+(1000 if x==0 and y==0 else 0)) for s in range(2))
```

The certificate's arrays, by value or by size: NN = [0, 460, 1500, 2510]; N1 = 1360; NX = 2860; KT = [9, 12, 7, 4]; HG = 5000; hgrid: 5001; sg: 4 × 2860 × 3 × 3; ce: 4 × 2860 × 3; cf: 4 × 6 × 2860; fd: 4 × 2 × 3 × 3 × 2860; tnode: 4 × 12; tw: 4 × 12; hcon = [1.2, 2.0, 2.0, 2.0]; en0 = [0.0, -3.438081858940926, -14.370299100314892, 0.0]; an0 = [0.0, 0.9163485911626881, 1.5125584892666646, 0.0]; pw: 521; rng: 521; rst: 72; rbin: 740 × 740; NBin = 986; rho2: 986; tb: 2 × 986 × 71; th = 0.6195587145528882; cz0 = 1.3594647829903999; grid: 2 × 2320; ng = [739, 2320]; NR = 71; JJ = 521; rs: 71; rz: 71; XC: 2 × 3 × 924 × 539; MU: 2 × 539 × 539; NM: 2 × 18 × 18; k1 = [0.11017024382814153, 0.19913944069181336]; d1 = [[0.1529131696464959, 0.06524653953251533], [0.2129131696464964, 0.09524653953251558]]; es = [-0.5349999999999999, -2.9299999999999997]; ze = [1.045, 1.06]; NB = 924; NO = 18; NQ = 51; NPr = 190; pa: 190; pb: 190; psg: 19 × 19; bs: 924; bc: 924 × 3; raw: 18 × 51; YY: 324 × 324; kap = 0.011730898464090216; dl = [0.006771707338375872, 0.012376729733742358, 0.048104246247954216]; dW = 0.04016786146383101; cS = 0.043983961814213685; am: 4 × 2; aW = [4.31346296331903e-06, 4.730277978074303e-06]; amp = [0.005144345766568537, 0.005750780484988764]; rd = [0.00012365407613072334, 0.00023093093288872622]; tau = [[0.0, 0.0], [1.000961015943784, 0.05725512632858363], [0.7073625481100044, 0.04579187816801645]]; rb: 4 × 2860 × 6 × 12.

The calls to `show` printed:

```text
0
[1.609771252388738424594976e-15 +/- 3.36e-15]
[7.722143581893455672854353e-15 +/- 9.29e-13]
[2.161185298330408947715634e-15 +/- 5.52e-15]
[3.207819113077104892746256e-9 +/- 2.82e-12]
[4.623974184246581258830467e-9 +/- 2.82e-12]
[5.882638688971597623727123e-7 +/- 7.88e-10]
[6.036866798989729014051960e-7 +/- 7.88e-10]
[7.849594883179435180194130e-6 +/- 4.74e-12]
[1.124011358853598981284926e-5 +/- 4.74e-12]
[2.173306284936060706058925e-9 +/- 1.40e-15]
[8.992259469822131562333212e-8 +/- 2.68e-15]
[1.610017471827349805346685e-8 +/- 1.15e-15]
[2.392207565826871829006706e-9 +/- 1.18e-15]
[9.774049324295886950753065e-8 +/- 2.27e-15]
[2.192104493672214493571460e-8 +/- 9.56e-16]
[2.654098884847513536988650e-8 +/- 8.22e-16]
[1.001022936768410087626791e-7 +/- 6.69e-15]
[6.729055511659399644534135e-8 +/- 3.72e-16]
[2.783554891613110261663205e-7 +/- 2.62e-15]
[3.540675796174022615936394e-10 +/- 4.39e-16]
[1.928689347095599799022936e-9 +/- 1.85e-16]
[2.428880280649343096450662 +/- 3.20e-13]
[2.428939350855079265479805 +/- 3.20e-13]
```

## Proof

Comments that start with `-->` or `/->` are Lean's own output: what is new in the first goal and its hypotheses before the next tactic, apart from very long entries. In them, … is a subterm that hasn't changed since that goal or hypothesis was last shown.

```lean
open MeasureTheory Real Filter Topology Matrix
open Finset (range univ sum_congr sum_mul mul_sum sum_add_distrib sum_sub_distrib sum_comm sum_le_sum sum_nonneg sum_range_succ)
open scoped SchwartzMap RealInnerProductSpace
set_option maxHeartbeats 1000000
set_option maxRecDepth 10000
set_option autoImplicit false
noncomputable section
namespace Z
variable {n m k : ℕ}
section
abbrev X (n : ℕ) := Fin n → Space
abbrev S (n : ℕ) := 𝓢(X n, ℝ)
abbrev BF (n : ℕ) := LinearMap.BilinForm ℝ (S n)
abbrev Mat (n : ℕ) := Matrix (Fin n) (Fin n) ℝ
instance : (volume : Measure (X n)).IsAddHaarMeasure := Measure.pi.isAddHaarMeasure _
open Classical in
def IF (d : X n → BF n) (w : X n → ℝ) : BF n :=
  if h : ∀ f g, Integrable (fun x => w x * d x f g) then
    LinearMap.mk₂ ℝ (fun f g => ∫ x, w x * d x f g)
    (by intros; /-> m₁✝ m₂✝ n✝ : S n  ⊢ ∫ (x : X n), w x * ((d x) (m₁✝ + m₂✝)) n✝ = (∫ (x : X n), w x * ((d x) m₁✝) n✝) + ∫ (x : X n), w x * ((d x) m₂✝) n✝ -/ simp [mul_add, integral_add (h _ _) (h _ _)])
    (by intros; /-> c✝ : ℝ;  m✝ n✝ : S n  ⊢ ∫ (x : X n), w x * ((d x) (c✝ • m✝)) n✝ = c✝ • ∫ (x : X n), w x * ((d x) m✝) n✝ -/ simp [mul_left_comm (w _), integral_const_mul])
    (by intros; /-> m✝ n₁✝ n₂✝ : S n  ⊢ ∫ (x : X n), w x * ((d x) m✝) (n₁✝ + n₂✝) = (∫ (x : X n), w x * ((d x) m✝) n₁✝) + ∫ (x : X n), w x * ((d x) m✝) n₂✝ -/ simp [mul_add, integral_add (h _ _) (h _ _)])
    (by intros; simp [mul_left_comm (w _), integral_const_mul]) else 0
lemma IF_eq {d : X n → BF n} {w : X n → ℝ} (h : ∀ f g, Integrable (fun x => w x * d x f g)) (f g) :
  IF d w f g = ∫ x, w x * d x f g := by rw [IF, dif_pos h]; /-> ⊢ ((LinearMap.mk₂ ℝ (fun f g => ∫ (x : X n), w x * ((d x) f) g) ⋯ ⋯ ⋯ ⋯) f) g = ∫ (x : X n), w x * ((d x) f) g -/ rfl
lemma IF_symm {d : X n → BF n} (w) (h : ∀ x f g, d x f g = d x g f) (f g) : IF d w f g = IF d w g f := by
  unfold IF; /-> ⊢ ((if h : ∀ (f g : S n), Integrable (fun x => w x * ((d x) f) g) volume then LinearMap.mk₂ ℝ (fun f g => ∫ (x : X n), w x * ((d x) f) g) ⋯ ⋯ ⋯ ⋯ else 0) f) g = ((if h : ∀ (f g : S n), Integrable (fun x => w x * ((d x) f) g) volume then LinearMap.mk₂ ℝ (fun f g => ∫ (x : X n), w x * ((d x) f) g) ⋯ ⋯ ⋯ ⋯ else 0) g) f -/ split_ifs <;> simp [h _ f g]
def HI {α : Type} [MeasureSpace α] (f : α → ℝ) (a : ℝ) : Prop := Integrable f ∧ ∫ x, f x = a
section
variable {α : Type} [MeasureSpace α] {f g : α → ℝ} {a b : ℝ}
lemma HI.add (h : HI f a) (k : HI g b) : HI (fun x => f x + g x) (a+b) := ⟨h.1.add k.1, by rw [integral_add h.1 k.1, h.2, k.2]⟩
lemma HI.sub (h : HI f a) (k : HI g b) : HI (fun x => f x - g x) (a-b) := ⟨h.1.sub k.1, by rw [integral_sub h.1 k.1, h.2, k.2]⟩
lemma HI.mul (h : HI f a) (c : ℝ) : HI (fun x => c * f x) (c*a) := ⟨h.1.const_mul c, by rw [integral_const_mul, h.2]⟩
lemma HI.sum {ι} (s : Finset ι) {f : ι → α → ℝ} {a : ι → ℝ} (h : ∀ i ∈ s, HI (f i) (a i)) : HI (fun x => ∑ i ∈ s, f i x) (∑ i ∈ s, a i) := …  -- left out, as it's much like another proof
lemma HI.ale (h : HI f a) (k : HI g b) (l : ∀ᵐ x, f x ≤ g x) : a ≤ b := h.2 ▸ k.2 ▸ integral_mono_ae h.1 k.1 l
lemma HI.le (h : HI f a) (k : HI g b) (l : ∀ x, f x ≤ g x) : a ≤ b := h.ale k (ae_of_all _ l)
lemma HI.pos (h : HI f a) (l : ∀ x, 0 ≤ f x) : 0 ≤ a := h.2 ▸ integral_nonneg l
lemma HI.cg (h : HI f a) (l : ∀ x, f x = g x) : HI g a := funext l ▸ h
lemma HI.eq (h : HI f a) (k : HI g b) (l : ∀ x, f x = g x) : a = b := (h.cg l).2.symm.trans k.2
lemma fatou {F : ℕ → α → ℝ} (h0 : ∀ m x, 0 ≤ F m x) (h : ∀ m, Integrable (F m) ∧ ∫ x, F m x ≤ a)
    (l : ∀ᵐ x, Tendsto (fun m => F m x) atTop (𝓝 (f x))) : Integrable f ∧ ∫ x, f x ≤ a := by
  have f0 : 0 ≤ᵐ[volume] f := l.mono fun x hx => ge_of_tendsto' hx fun m => h0 m x
  have fm := aestronglyMeasurable_of_tendsto_ae atTop (fun m => (h m).1.1) l
  --> fm : AEStronglyMeasurable f volume
  have : ∫⁻ x, ENNReal.ofReal (f x) ≤ ENNReal.ofReal a := by
    rw [lintegral_congr_ae (l.mono fun x hx => (ENNReal.tendsto_ofReal hx).liminf_eq.symm)]
    --> ⊢ ∫⁻ (a : α), liminf (fun a_1 => ENNReal.ofReal (F a_1 a)) atTop ≤ ENNReal.ofReal a
    refine (lintegral_liminf_le' fun m => (h m).1.1.aemeasurable.ennreal_ofReal).trans (liminf_le_of_frequently_le' (.of_forall fun m => ?_))
    --> m : ℕ  ⊢ ∫⁻ (a : α), ENNReal.ofReal (F m a) ≤ ENNReal.ofReal a
    rw [← ofReal_integral_eq_lintegral_ofReal (h m).1 (ae_of_all _ (h0 m))]
    --> ⊢ ENNReal.ofReal (∫ (x : α), F m x) ≤ ENNReal.ofReal a
    exact ENNReal.ofReal_le_ofReal (h m).2
  refine ⟨⟨fm, (hasFiniteIntegral_iff_ofReal f0).2 (this.trans_lt ENNReal.ofReal_lt_top)⟩, ?_⟩
  --> ⊢ ∫ (x : α), f x ≤ a
  rw [integral_eq_lintegral_of_nonneg_ae f0 fm]
  --> ⊢ (∫⁻ (a : α), ENNReal.ofReal (f a)).toReal ≤ a
  exact ENNReal.toReal_le_of_le_ofReal ((integral_nonneg (h0 0)).trans (h 0).2) this
end
def pd (x : X n) : BF n := LinearMap.mk₂ ℝ (fun f g => f x * g x) (by intros; simp; ring) (by intros; simp; ring) (by intros; simp; ring) (by intros; simp; /-> c✝ : ℝ;  m✝ n✝ : S n  ⊢ m✝ x * (c✝ * n✝ x) = c✝ * (m✝ x * n✝ x) -/ ring)
def PF (w : X n → ℝ) : BF n := IF pd w
def Good (w : X n → ℝ) := ∀ f g : S n, Integrable (fun x => w x * (f x * g x))
lemma Good.hi {w : X n → ℝ} (h : Good w) (f g : S n) : HI (fun x => w x * (f x * g x)) (PF w f g) := ⟨h f g, (IF_eq (d := pd) h f g).symm⟩
lemma PF_symm (w : X n → ℝ) (f g) : PF w f g = PF w g f := IF_symm _ (fun x f g => mul_comm (f x) (g x)) _ _
lemma good_sq {w : X n → ℝ} (h : ∀ f : S n, Integrable (fun x => w x * (f x * f x))) : Good w := fun f g =>
  (((h (f+g)).sub (h (f-g))).div_const 4).congr (ae_of_all _ fun x => by simp; /-> ⊢ (w x * ((f x + g x) * (f x + g x)) - w x * ((f x - g x) * (f x - g x))) / 4 = w x * (f x * g x) -/ ring)
lemma good_t {w : X n → ℝ} (h : w.HasTemperateGrowth) : Good w := fun f g => by
  --> ⊢ Integrable (fun x => w x * (f x * g x)) volume
  have := (SchwartzMap.smulLeftCLM ℝ w (SchwartzMap.smulLeftCLM ℝ f g)).integrable (μ := volume)
  --> this : Integrable (⇑((SchwartzMap.smulLeftCLM ℝ w) ((SchwartzMap.smulLeftCLM ℝ ⇑f) g))) volume
  simpa [SchwartzMap.smulLeftCLM_apply h, SchwartzMap.smulLeftCLM_apply f.hasTemperateGrowth] using this
def ip : BF n := PF fun _ => 1
lemma ip_hi (f g : S n) : HI (fun x => f x * g x) (ip f g) := ((good_t (.const 1)).hi f g).cg (by simp)
lemma ip_symm (f g : S n) : ip f g = ip g f := PF_symm _ _ _
lemma ip_pos (f : S n) : 0 ≤ ip f f := (ip_hi f f).pos fun _ => mul_self_nonneg _
def ek (i : Fin n) (a : Fin 3) : X n := Pi.single i (EuclideanSpace.single a 1)
def D (v : X n) : S n →ₗ[ℝ] S n := (LineDeriv.lineDerivOpCLM ℝ (S n) v).toLinearMap
lemma D_eq (v) (f : S n) (x) : D v f x = fderiv ℝ f x v := rfl
lemma D_line (v) (f : S n) (x) : D v f x = deriv (fun t : ℝ => f (x + t • v)) 0 := SchwartzMap.lineDerivOp_apply v f x
lemma D_has (v) (f : S n) (x) : HasDerivAt (fun t : ℝ => f (x + t • v)) (D v f x) 0 := f.differentiableAt.hasFDerivAt.hasLineDerivAt v
def ki (i : Fin n) : BF n := (1/2:ℝ) • ∑ a, ip.compl₁₂ (D (ek i a)) (D (ek i a))
lemma ki_eq (i : Fin n) (f g) : ki i f g = 1/2 * ∑ a, ip (D (ek i a) f) (D (ek i a) g) := by simp [ki]
lemma ki_pos (i : Fin n) (f) : 0 ≤ ki i f f := by rw [ki_eq]; /-> ⊢ 0 ≤ 1 / 2 * ∑ a, (ip ((D (ek i a)) f)) ((D (ek i a)) f) -/ exact mul_nonneg (by norm_num) (sum_nonneg fun _ _ => ip_pos _)
def kin : BF n := ∑ i, ki i
lemma kin_eq (f g : S n) : kin f g = ∑ i, ki i f g := by simp [kin]
lemma kin_symm (f g : S n) : kin f g = kin g f := by simp only [kin_eq, ki_eq, ip_symm (D _ f)]
lemma kin_pos (f : S n) : 0 ≤ kin f f := by rw [kin_eq]; /-> ⊢ 0 ≤ ∑ i, ((ki i) f) f -/ exact sum_nonneg fun _ _ => ki_pos _ _
def sh (v : X n) : S n →ₗ[ℝ] S n := (SchwartzMap.compSubConstCLM ℝ (-v)).toLinearMap
@[simp] lemma sh_eq (v) (f : S n) (x) : sh v f x = f (x+v) := by simp [sh]
def zv (t : ℝ) : Space := !₂[0,0,t]
def sv (i : Fin n) : X n := Pi.single i (zv 0.38)
def ai (i : Fin n) : BF n := (1/2:ℝ) • (ip.compl₁₂ .id (sh (sv i)) + ip.compl₁₂ (sh (sv i)) .id)
lemma ai_eq (i : Fin n) (f g) : ai i f g = 1/2 * (ip f (sh (sv i) g) + ip (sh (sv i) f) g) := rfl
def ac : BF n := ∑ i, ai i
lemma ac_eq (f g : S n) : ac f g = ∑ i, ai i f g := by simp [ac]
lemma ac_symm (f g : S n) : ac f g = ac g f := by simp only [ac_eq, ai_eq, ip_symm f, ip_symm _ g, add_comm]
def Ln (w : Fin n → ℝ) : X n →L[ℝ] Space := ∑ i, w i • ContinuousLinearMap.proj i
lemma Ln_eq (w : Fin n → ℝ) (x) : Ln w x = ∑ i, w i • x i := by simp [Ln]
lemma Ln_single (w : Fin n → ℝ) (i y) : Ln w (Pi.single i y) = w i • y := by simp [Ln_eq, Pi.single_apply]
lemma Ln_ae {w : Fin n → ℝ} {i} (h : w i = 1) (R) : ∀ᵐ x, 0 < ‖Ln w x - R‖ := by
  have := Measure.addHaar_submodule volume (LinearMap.ker (Ln w).toLinearMap) (by
    --> ⊢ (↑(Ln w)).ker ≠ ⊤
    intro e
    --> e : (↑(Ln w)).ker = ⊤  ⊢ False
    have : ek i 0 ∈ LinearMap.ker (Ln w).toLinearMap := by rw [e]; /-> ⊢ ek i 0 ∈ ⊤ -/ trivial
    simp [ek, Ln_single, h] at this)
  --> this : volume ↑(↑(Ln w)).ker = 0
  rw [← measure_preimage_add_right _ (-Pi.single i R)] at this
  --> this : volume ((fun h => h + -Pi.single i R) ⁻¹' ↑(↑(Ln w)).ker) = 0
  rw [ae_iff]; convert this using 2; ext x; /-> x : X n  ⊢ x ∈ {a | ¬0 < ‖(Ln w) a - R‖} ↔ x ∈ (fun h => h + -Pi.single i R) ⁻¹' ↑(↑(Ln w)).ker -/ simp [Ln_single, h, sub_eq_add_neg]
lemma ibp {W W' : X n → ℝ} (h : W.HasTemperateGrowth) (v : X n) (d : ∀ x, HasDerivAt (fun t : ℝ => W (x+t•v)) (W' x) 0) (f : S n) :
    HI (fun x => (W' x * f x + 2 * W x * D v f x) * f x) 0 := by
  set g := SchwartzMap.smulLeftCLM ℝ W f
  have e (x) : g x = W x * f x := SchwartzMap.smulLeftCLM_apply_apply h _ _
  have e2 (x) : D v g x = W' x * f x + W x * D v f x := by
    rw [D_line]; simp only [e]; /-> ⊢ deriv (fun t => W (x + t • v) * f (x + t • v)) 0 = W' x * f x + W x * ((D v) f) x -/ simpa using ((d x).fun_mul (D_has v f x)).deriv
  have z : ip g (D v f) = - ip (D v g) f := by
    rw [← (ip_hi _ _).2, ← (ip_hi _ _).2]; /-> ⊢ ∫ (x : X n), (fun x => g x * ((D v) f) x) x = -∫ (x : X n), (fun x => ((D v) g) x * f x) x -/ exact SchwartzMap.integral_mul_lineDerivOp_right_eq_neg_left g f v
  have := (ip_hi g (D v f)).add (ip_hi (D v g) f)
  --> this : HI (fun x => g x * ((D v) f) x + ((D v) g) x * f x) ((ip g) ((D v) f) + (ip ((D v) g)) f)
  rw [z, neg_add_cancel] at this
  --> this : HI (fun x => g x * ((D v) f) x + ((D v) g) x * f x) 0
  exact this.cg fun x => by rw [e,e2]; /-> x : X n  ⊢ W x * f x * ((D v) f) x + (W' x * f x + W x * ((D v) f) x) * f x = (W' x * f x + 2 * W x * ((D v) f) x) * f x -/ ring
lemma nsq (y : Space) : ‖y‖^2 = y 0^2+y 1^2+y 2^2 := by simp [EuclideanSpace.norm_sq_eq, Fin.sum_univ_three]
lemma inn (x y : Space) : ⟪x,y⟫ = x 0*y 0+x 1*y 1+x 2*y 2 := by simp [PiLp.inner_apply, Fin.sum_univ_three, mul_comm]
lemma tg {f g : X n → ℝ} (h : f.HasTemperateGrowth) (e : ∀ x, g x = f x) : g.HasTemperateGrowth := funext e ▸ h
lemma Ln_t (w : Fin n → ℝ) (R) : (fun x => Ln w x - R).HasTemperateGrowth := (Ln w).hasTemperateGrowth.sub (.const R)
lemma rp_t (w : Fin n → ℝ) (R) {e : ℝ} (he : 0 < e) (p : ℝ) : (fun x => (e+‖Ln w x - R‖^2)^p).HasTemperateGrowth := by
  have := (Function.HasTemperateGrowth.const (e^p)).mul ((Function.hasTemperateGrowth_one_add_norm_sq_rpow Space p).comp ((Function.HasTemperateGrowth.const (√e)⁻¹).smul (Ln_t w R)))
  --> this : Function.HasTemperateGrowth ((fun x => e ^ p) * (fun x => (1 + ‖x‖ ^ 2) ^ p) ∘ ((fun x => (√e)⁻¹) • fun x => (Ln w) x - R))
  refine tg this fun x => ?_
  --> x : X n
  --> ⊢ (e + ‖(Ln w) x - R‖ ^ 2) ^ p = ((fun x => e ^ p) * (fun x => (1 + ‖x‖ ^ 2) ^ p) ∘ ((fun x => (√e)⁻¹) • fun x => (Ln w) x - R)) x
  simp only [Pi.mul_apply, Function.comp, Pi.smul_apply', norm_smul, mul_pow, norm_eq_abs, sq_abs, inv_pow, sq_sqrt he.le]
  --> ⊢ (e + ‖(Ln w) x - R‖ ^ 2) ^ p = e ^ p * (1 + e⁻¹ * ‖(Ln w) x - R‖ ^ 2) ^ p
  rw [← mul_rpow he.le (by positivity)]; congr 1; /-> ⊢ e + ‖(Ln w) x - R‖ ^ 2 = e * (1 + e⁻¹ * ‖(Ln w) x - R‖ ^ 2) -/ field_simp
lemma hardy0 {w : Fin n → ℝ} {i} (h : w i = 1) (R) (p b c d : ℝ) (hp : p ≤ 0) (hb : 0 ≤ b) (hc : 0 < c)
    (H : ∀ r : ℝ, 0 < r → c * r^p - d ≤ b*(3+2*p)*r^p - b^2*(r*(r^p)^2)) (f : S n) :
    Integrable (fun x => (‖Ln w x - R‖^2)^p * (f x * f x)) ∧ ∫ x, (‖Ln w x - R‖^2)^p * (f x * f x) ≤ (2*ki i f f + d*ip f f)/c := by
  refine fatou (F := fun m x => (1/(m+1)+‖Ln w x - R‖^2)^p * (f x * f x)) (fun m x => mul_nonneg (by positivity) (mul_self_nonneg _)) (fun m => ?_) ?_
  swap
  --> ⊢ ∀ᵐ (x : X n), Tendsto (fun m => (1 / (↑m + 1) + ‖(Ln w) x - R‖ ^ 2) ^ p * (f x * f x)) atTop (𝓝 ((‖(Ln w) x - R‖ ^ 2) ^ p * (f x * f x)))
  · filter_upwards [Ln_ae h R] with x hx
    --> x : X n;  hx : 0 < ‖(Ln w) x - R‖
    refine (Tendsto.rpow_const ?_ (.inl (by positivity))).mul_const _
    --> ⊢ Tendsto (fun m => 1 / (↑m + 1) + ‖(Ln w) x - R‖ ^ 2) atTop (𝓝 (‖(Ln w) x - R‖ ^ 2))
    simpa using (tendsto_one_div_add_atTop_nhds_zero_nat (𝕜 := ℝ)).add_const (‖Ln w x - R‖^2)
  --> m : ℕ
  --> ⊢ Integrable (fun x => (1 / (↑m + 1) + ‖(Ln w) x - R‖ ^ 2) ^ p * (f x * f x)) volume ∧ ∫ (x : X n), (1 / (↑m + 1) + ‖(Ln w) x - R‖ ^ 2) ^ p * (f x * f x) ≤ …
  have he : (0:ℝ) < 1/(m+1) := by positivity
  generalize (1/(m+1):ℝ) = e at he ⊢
  --> e : ℝ;  he : 0 < e
  --> ⊢ Integrable (fun x => (e + ‖(Ln w) x - R‖ ^ 2) ^ p * (f x * f x)) volume ∧ ∫ (x : X n), (e + ‖(Ln w) x - R‖ ^ 2) ^ p * (f x * f x) ≤ …
  have g := (good_t (rp_t w R he p)).hi f f
  --> g : HI (fun x => (e + ‖(Ln w) x - R‖ ^ 2) ^ p * (f x * f x)) (((PF fun x => (e + ‖(Ln w) x - R‖ ^ 2) ^ p) f) f)
  refine ⟨g.1, ?_⟩
  --> ⊢ ∫ (x : X n), (e + ‖(Ln w) x - R‖ ^ 2) ^ p * (f x * f x) ≤ (2 * ((ki i) f) f + d * (ip f) f) / c
  rw [g.2, le_div_iff₀ hc]
  --> ⊢ ((PF fun x => (e + ‖(Ln w) x - R‖ ^ 2) ^ p) f) f * c ≤ 2 * ((ki i) f) f + d * (ip f) f
  have I (a : Fin 3) := ibp (W := fun x => (Ln w x - R) a * (e+‖Ln w x - R‖^2)^p)
    (W' := fun x => (e+‖Ln w x - R‖^2)^p + 2*p*((Ln w x - R) a)^2*(e+‖Ln w x - R‖^2)^(p-1))
    (((EuclideanSpace.proj a : Space →L[ℝ] ℝ).hasTemperateGrowth.comp (Ln_t w R)).mul (rp_t w R he p)) (ek i a) (fun x => by
      --> a : Fin 3;  x : X n
      --> ⊢ HasDerivAt (fun t => ((Ln w) (x + t • ek i a) - R).ofLp a * (e + ‖(Ln w) (x + t • ek i a) - R‖ ^ 2) ^ p) ((e + ‖(Ln w) x - R‖ ^ 2) ^ p + 2 * p * ((Ln w) x - R).ofLp a ^ 2 * (e + ‖(Ln w) x - R‖ ^ 2) ^ (p - 1)) 0
      simp only [map_add, map_smul, ek, Ln_single, h, one_smul, add_sub_right_comm]
      --> ⊢ HasDerivAt (fun t => ((Ln w) x - R + t • EuclideanSpace.single a 1).ofLp a * (e + ‖(Ln w) x - R + t • EuclideanSpace.single a 1‖ ^ 2) ^ p) … 0
      generalize Ln w x - R = y
      --> y : Space
      --> ⊢ HasDerivAt (fun t => (y + t • EuclideanSpace.single a 1).ofLp a * (e + ‖y + t • EuclideanSpace.single a 1‖ ^ 2) ^ p) ((e + ‖y‖ ^ 2) ^ p + 2 * p * y.ofLp a ^ 2 * (e + ‖y‖ ^ 2) ^ (p - 1)) 0
      have d1 := ((hasDerivAt_id' (0:ℝ)).smul_const (EuclideanSpace.single a (1:ℝ))).const_add y
      --> d1 : HasDerivAt (fun x => y + x • EuclideanSpace.single a 1) (1 • EuclideanSpace.single a 1) 0
      have := ((hasDerivAt_id' (0:ℝ)).const_add (y a)).fun_mul ((d1.norm_sq.const_add e).rpow_const (p := p) (.inl (by positivity)))
      --> this : HasDerivAt (fun i => (y.ofLp a + i) * (e + ‖y + i • EuclideanSpace.single a 1‖ ^ 2) ^ p) (1 * (e + ‖y + 0 • EuclideanSpace.single a 1‖ ^ 2) ^ p + (y.ofLp a + 0) * (2 * ⟪y + 0 • EuclideanSpace.single a 1, 1 • EuclideanSpace.single a 1⟫ * p * (e + ‖y + 0 • EuclideanSpace.single a 1‖ ^ 2) ^ (p - 1))) 0
      refine (this.congr_deriv ?_).congr_of_eventuallyEq (.of_forall fun t => by simp)
      --> ⊢ 1 * (e + ‖y + 0 • EuclideanSpace.single a 1‖ ^ 2) ^ p + (y.ofLp a + 0) * (2 * ⟪y + 0 • EuclideanSpace.single a 1, 1 • EuclideanSpace.single a 1⟫ * p * (e + ‖y + 0 • EuclideanSpace.single a 1‖ ^ 2) ^ (p - 1)) = (e + ‖y‖ ^ 2) ^ p + …
      simp [EuclideanSpace.inner_single_right]; ring) f
  --> I : ∀ (a : Fin 3), HI (fun x => (((e + ‖(Ln w) x - R‖ ^ 2) ^ p + 2 * p * ((Ln w) x - R).ofLp a ^ 2 * (e + ‖(Ln w) x - R‖ ^ 2) ^ (p - 1)) * f x + 2 * (((Ln w) x - R).ofLp a * (e + ‖(Ln w) x - R‖ ^ 2) ^ p) * ((D (ek i a)) f) x) * f x) 0
  have := ((g.mul c).sub ((ip_hi f f).mul d)).le (HI.sum univ fun a _ => (ip_hi (D (ek i a) f) (D (ek i a) f)).add ((I a).mul b)) (fun x => by
    --> x : X n
    --> ⊢ c * ((e + ‖(Ln w) x - R‖ ^ 2) ^ p * (f x * f x)) - d * (f x * f x) ≤ ∑ i_1, (((D (ek i i_1)) f) x * ((D (ek i i_1)) f) x + b * ((((e + ‖(Ln w) x - R‖ ^ 2) ^ p + 2 * p * ((Ln w) x - R).ofLp i_1 ^ 2 * (e + ‖(Ln w) x - R‖ ^ 2) ^ (p - 1)) * f x + 2 * (((Ln w) x - R).ofLp i_1 * (e + ‖(Ln w) x - R‖ ^ 2) ^ p) * ((D (ek i i_1)) f) x) * f x))
    generalize Ln w x - R = y
    --> y : Space
    --> ⊢ c * ((e + ‖y‖ ^ 2) ^ p * (f x * f x)) - d * (f x * f x) ≤ ∑ i_1, (… + b * ((((e + ‖y‖ ^ 2) ^ p + 2 * p * y.ofLp i_1 ^ 2 * (e + ‖y‖ ^ 2) ^ (p - 1)) * f x + 2 * (y.ofLp i_1 * (e + ‖y‖ ^ 2) ^ p) * ((D (ek i i_1)) f) x) * f x))
    have r0 : 0 < e+‖y‖^2 := by positivity
    have h1 := mul_le_mul_of_nonneg_right (H _ r0) (mul_self_nonneg (f x))
    --> h1 : (c * (e + ‖y‖ ^ 2) ^ p - d) * (f x * f x) ≤ (b * (3 + 2 * p) * (e + ‖y‖ ^ 2) ^ p - b ^ 2 * ((e + ‖y‖ ^ 2) * ((e + ‖y‖ ^ 2) ^ p) ^ 2)) * (f x * f x)
    have h2 : (e+‖y‖^2)^p = (e+‖y‖^2)^(p-1)*(e+‖y‖^2) := by rw [← rpow_add_one r0.ne']; /-> ⊢ (e + ‖y‖ ^ 2) ^ p = (e + ‖y‖ ^ 2) ^ (p - 1 + 1) -/ simp
    have h3 := rpow_pos_of_pos r0 (p-1)
    --> h3 : 0 < (e + ‖y‖ ^ 2) ^ (p - 1)
    generalize (e+‖y‖^2)^(p-1) = s at *
    --> s : ℝ;  h2 : (e + ‖y‖ ^ 2) ^ p = s * (e + ‖y‖ ^ 2);  h3 : 0 < s
    --> ⊢ … ≤ ∑ i_1, (… + b * ((((e + ‖y‖ ^ 2) ^ p + 2 * p * y.ofLp i_1 ^ 2 * s) * f x + …) * f x))
    generalize (e+‖y‖^2)^p = t at *
    --> t : ℝ
    --> h1 : (c * t - d) * (f x * f x) ≤ (b * (3 + 2 * p) * t - b ^ 2 * ((e + ‖y‖ ^ 2) * t ^ 2)) * (f x * f x)
    --> h2 : t = s * (e + ‖y‖ ^ 2)
    --> ⊢ c * (t * (f x * f x)) - d * (f x * f x) ≤ ∑ i_1, (… + b * (((t + 2 * p * y.ofLp i_1 ^ 2 * s) * f x + 2 * (y.ofLp i_1 * t) * ((D (ek i i_1)) f) x) * f x))
    rw [nsq] at h1 h2
    --> h1 : (c * t - d) * (f x * f x) ≤ (b * (3 + 2 * p) * t - b ^ 2 * ((e + (y.ofLp 0 ^ 2 + y.ofLp 1 ^ 2 + y.ofLp 2 ^ 2)) * t ^ 2)) * (f x * f x)
    --> h2 : t = s * (e + (y.ofLp 0 ^ 2 + y.ofLp 1 ^ 2 + y.ofLp 2 ^ 2))
    have q (a) := sq_nonneg (D (ek i a) f x + b*y a*t*f x)
    --> q : ∀ (a : Fin 3), 0 ≤ (((D (ek i a)) f) x + b * y.ofLp a * t * f x) ^ 2
    have h4 : 0 ≤ (-p)*(b*s*e*f x^2) := mul_nonneg (by linarith) (by positivity)
    have h5 : 0 ≤ e*(b*t*f x)^2 := by positivity
    simp only [Fin.sum_univ_three]
    --> ⊢ … ≤ ((D (ek i 0)) f) x * ((D (ek i 0)) f) x + b * (((t + 2 * p * y.ofLp 0 ^ 2 * s) * f x + 2 * (y.ofLp 0 * t) * ((D (ek i 0)) f) x) * f x) + (((D (ek i 1)) f) x * ((D (ek i 1)) f) x + b * (((t + 2 * p * y.ofLp 1 ^ 2 * s) * f x + 2 * (y.ofLp 1 * t) * ((D (ek i 1)) f) x) * f x)) + (((D (ek i 2)) f) x * ((D (ek i 2)) f) x + b * (((t + 2 * p * y.ofLp 2 ^ 2 * s) * f x + 2 * (y.ofLp 2 * t) * ((D (ek i 2)) f) x) * f x))
    linear_combination h1 + q 0 + q 1 + q 2 + 2*h4 + h5 + 2*p*b*f x^2*h2)
  --> this : c * ((PF fun x => (e + ‖(Ln w) x - R‖ ^ 2) ^ p) f) f - d * (ip f) f ≤ ∑ i_1, ((ip ((D (ek i i_1)) f)) ((D (ek i i_1)) f) + b * 0)
  simp only [mul_zero, add_zero] at this
  --> this : … ≤ ∑ x, (ip ((D (ek i x)) f)) ((D (ek i x)) f)
  rw [ki_eq]; /-> ⊢ … ≤ 2 * (1 / 2 * ∑ a, (ip ((D (ek i a)) f)) ((D (ek i a)) f)) + d * (ip f) f -/ linarith
def Co (w : Fin n → ℝ) (R : Space) : BF n := PF fun x => 1/‖Ln w x - R‖
def Ra (w : Fin n → ℝ) (R : Space) : BF n := PF fun x => ‖Ln w x - R‖
section
variable {w : Fin n → ℝ} {i : Fin n} (h : w i = 1) (R : Space)
include h
lemma hardy (f : S n) : ∃ a ≤ 8*ki i f f, HI (fun x => (‖Ln w x - R‖^2)⁻¹ * (f x * f x)) a := by
  have := hardy0 h R (-1) (1/2) (1/4) 0 (by norm_num) (by norm_num) (by norm_num) (fun r hr => by rw [rpow_neg_one]; apply le_of_eq; field_simp; ring) f
  --> this : Integrable (fun x => (‖(Ln w) x - R‖ ^ 2) ^ (-1) * (f x * f x)) volume ∧ ∫ (x : X n), (‖(Ln w) x - R‖ ^ 2) ^ (-1) * (f x * f x) ≤ (2 * ((ki i) f) f + 0 * (ip f) f) / (1 / 4)
  simp only [rpow_neg_one] at this
  --> this : Integrable (fun x => (‖(Ln w) x - R‖ ^ 2)⁻¹ * (f x * f x)) volume ∧ ∫ (x : X n), (‖(Ln w) x - R‖ ^ 2)⁻¹ * (f x * f x) ≤ …
  exact ⟨_, by linarith [this.2], this.1, rfl⟩
lemma cou0 {b : ℝ} (hb : 0 < b) (f : S n) : Integrable (fun x => 1/‖Ln w x - R‖ * (f x * f x)) ∧ ∫ x, 1/‖Ln w x - R‖ * (f x * f x) ≤ (2*ki i f f + b^2*ip f f)/(2*b) := by
  have e (r : ℝ) (hr : 0 ≤ r) : r^(-(1/2):ℝ) = 1/√r := by rw [rpow_neg hr, sqrt_eq_rpow]; /-> ⊢ (r ^ (1 / 2))⁻¹ = 1 / r ^ (1 / 2) -/ simp
  have := hardy0 h R (-(1/2)) b (2*b) (b^2) (by norm_num) hb.le (by positivity) (fun r hr => by rw [e r hr.le, div_pow, sq_sqrt hr.le]; apply le_of_eq; field_simp; ring) f
  --> this : Integrable (fun x => (‖(Ln w) x - R‖ ^ 2) ^ (-(1 / 2)) * (f x * f x)) volume ∧ ∫ (x : X n), (‖(Ln w) x - R‖ ^ 2) ^ (-(1 / 2)) * (f x * f x) ≤ (2 * ((ki i) f) f + b ^ 2 * (ip f) f) / (2 * b)
  simpa only [e _ (sq_nonneg _), sqrt_sq (norm_nonneg _)] using this
lemma Co_hi (f g : S n) : HI (fun x => 1/‖Ln w x - R‖ * (f x * g x)) (Co w R f g) := (good_sq fun f => (cou0 h R one_pos f).1).hi f g
lemma Co_le (b : ℝ) (hb : 0 < b) (f : S n) : Co w R f f ≤ (2*ki i f f + b^2*ip f f)/(2*b) := (Co_hi h R f f).2 ▸ (cou0 h R hb f).2
lemma Co_pos (f : S n) : 0 ≤ Co w R f f := (Co_hi h R f f).pos fun _ => mul_nonneg (by positivity) (mul_self_nonneg _)
omit h in
lemma Ra_hi (f g : S n) : HI (fun x => ‖Ln w x - R‖ * (f x * g x)) (Ra w R f g) := by
  refine Good.hi (w := fun x => ‖Ln w x - R‖) (fun f g => ?_) f g
  --> ⊢ Integrable (fun x => (fun x => ‖(Ln w) x - R‖) x * (f x * g x)) volume
  refine (good_t (rp_t w R one_pos 1) f g).mono (by fun_prop) (ae_of_all _ fun x => ?_)
  --> x : X n  ⊢ ‖(fun x => ‖(Ln w) x - R‖) x * (f x * g x)‖ ≤ ‖(1 + ‖(Ln w) x - R‖ ^ 2) ^ 1 * (f x * g x)‖
  rw [norm_mul, norm_mul (_^_), rpow_one, norm_norm]; gcongr
  --> ⊢ ‖(Ln w) x - R‖ ≤ ‖1 + ‖(Ln w) x - R‖ ^ 2‖
  exact le_trans (by nlinarith [sq_nonneg (‖Ln w x - R‖-1), norm_nonneg (Ln w x - R)]) (le_abs_self _)
lemma fit (z : ℝ) {d : ℝ} (hd : 0 < d) (v f g : S n) : 2*z*(Co w R v f - ip v g) ≤ d*Co w R v v + z^2/d*(Co w R f f - 2*ip f g + Ra w R g g) := by
  refine (((Co_hi h R v f).sub (ip_hi v g)).mul _).ale (((Co_hi h R v v).mul _).add ((((Co_hi h R f f).sub ((ip_hi f g).mul _)).add (Ra_hi R g g)).mul _)) ?_
  --> ⊢ ∀ᵐ (x : X n), 2 * z * (1 / ‖(Ln w) x - R‖ * (v x * f x) - v x * g x) ≤ d * (1 / ‖(Ln w) x - R‖ * (v x * v x)) + z ^ 2 / d * (1 / ‖(Ln w) x - R‖ * (f x * f x) - 2 * (f x * g x) + ‖(Ln w) x - R‖ * (g x * g x))
  filter_upwards [Ln_ae h R] with x hx
  --> x : X n;  hx : 0 < ‖(Ln w) x - R‖
  generalize ‖Ln w x - R‖ = r at *
  --> r : ℝ;  hx : 0 < r
  --> ⊢ 2 * z * (1 / r * (v x * f x) - v x * g x) ≤ d * (1 / r * (v x * v x)) + z ^ 2 / d * (1 / r * (f x * f x) - 2 * (f x * g x) + r * (g x * g x))
  field_simp
  --> ⊢ 2 * z * v x * (f x - r * g x) * d ≤ v x ^ 2 * d ^ 2 + z ^ 2 * (f x * (f x - 2 * r * g x) + r ^ 2 * g x ^ 2)
  nlinarith [sq_nonneg (d*v x - z*(f x - r*g x))]
end
lemma Co_symm (w : Fin n → ℝ) (R f g) : Co w R f g = Co w R g f := PF_symm _ _ _
lemma Ra_symm (w : Fin n → ℝ) (R f g) : Ra w R f g = Ra w R g f := PF_symm _ _ _
def pe (P : Equiv.Perm (Fin n)) : X n ≃L[ℝ] X n := (LinearEquiv.funCongrLeft ℝ Space P).toContinuousLinearEquiv
def act (P : Equiv.Perm (Fin n)) : S n →ₗ[ℝ] S n := (SchwartzMap.compCLMOfContinuousLinearEquiv ℝ (pe P)).toLinearMap
lemma act_eq (P) (f : S n) (x) : act P f x = f (x ∘ P) := rfl
lemma act_mul (P Q) (f : S n) : act P (act Q f) = act (P*Q) f := rfl
@[simp] lemma act_one (f : S n) : act 1 f = f := rfl
lemma int_perm {E} [NormedAddCommGroup E] [NormedSpace ℝ E] (P : Equiv.Perm (Fin n)) (F : X n → E) : ∫ x : X n, F (x ∘ P) = ∫ x, F x :=
  (volume_measurePreserving_piCongrLeft (fun _ => Space) P).symm.integral_comp' F
lemma HI.perm {F G : X n → ℝ} {a b} (h : HI F a) (k : HI G b) (P : Equiv.Perm (Fin n)) (e : ∀ x, F x = G (x ∘ P)) : a = b := by
  rw [← h.2, ← k.2, ← int_perm P G]; /-> ⊢ ∫ (x : X n), F x = ∫ (x : X n), G (x ∘ ⇑P) -/ simp only [e]
lemma ip_act (P) (f g : S n) : ip (act P f) (act P g) = ip f g := (ip_hi _ _).perm (ip_hi _ _) P fun _ => rfl
lemma sum_app {ι} (s : Finset ι) (f : ι → S n) (x) : (∑ i ∈ s, f i) x = ∑ i ∈ s, f i x := by simp
end
section
def dot : LinearMap.BilinForm ℝ (X n) := ∑ i, (innerₗ Space).compl₁₂ (LinearMap.proj i) (LinearMap.proj i)
lemma dot_eq (x y : X n) : dot x y = ∑ i, ⟪x i, y i⟫ := by simp [dot]
lemma dot_symm (x y : X n) : dot x y = dot y x := by simp only [dot_eq, real_inner_comm]
lemma dot_single (x : X n) (i y) : dot x (Pi.single i y) = ⟪x i,y⟫ := by simp [dot_eq, Pi.single_apply, apply_ite]
lemma dot_pos (x : X n) : 0 ≤ dot x x := by rw [dot_eq]; /-> ⊢ 0 ≤ ∑ i, ⟪x i, x i⟫ -/ exact sum_nonneg fun _ _ => real_inner_self_nonneg
@[fun_prop] lemma dot_cont {α} [TopologicalSpace α] {f g : α → X n} (h : Continuous f) (k : Continuous g) : Continuous fun x => dot (f x) (g x) := by
  simp only [dot_eq]; /-> ⊢ Continuous[inst✝, _] fun x => ∑ i, ⟪f x i, g x i⟫ -/ fun_prop
def mv (M : Mat n) : X n →L[ℝ] X n := ContinuousLinearMap.pi fun i => Ln (M i)
lemma mv_eq (M : Mat n) (x i) : mv M x i = ∑ j, M i j • x j := Ln_eq _ _
lemma mv_mul (M N : Mat n) (x) : mv M (mv N x) = mv (M*N) x := by
  funext i; simp only [mv_eq, Matrix.mul_apply, Finset.smul_sum, Finset.sum_smul, smul_smul]; /-> i : Fin n  ⊢ ∑ x_1, ∑ x_2, (M i x_1 * N x_1 x_2) • x x_2 = ∑ j, ∑ i_1, (M i i_1 * N i_1 j) • x j -/ exact sum_comm
@[simp] lemma mv_one (x : X n) : mv 1 x = x := by funext i; /-> i : Fin n  ⊢ (mv 1) x i = x i -/ simp [mv_eq, Matrix.one_apply]
lemma mv_add (M N : Mat n) (x) : mv (M+N) x = mv M x + mv N x := by funext i; /-> i : Fin n  ⊢ (mv (M + N)) x i = ((mv M) x + (mv N) x) i -/ simp [mv_eq, add_smul, sum_add_distrib]
lemma dot_mv (M : Mat n) (x y) : dot x (mv M y) = ∑ i, ∑ j, M i j * ⟪x i, y j⟫ := by simp [dot_eq, mv_eq, inner_sum, inner_smul_right]
lemma dot_tr (M : Mat n) (x y) : dot x (mv M y) = dot y (mv Mᵀ x) := by rw [dot_mv, dot_mv, sum_comm]; /-> ⊢ ∑ y_1, ∑ x_1, M x_1 y_1 * ⟪x x_1, y y_1⟫ = ∑ i, ∑ j, Mᵀ i j * ⟪y i, x j⟫ -/ simp [real_inner_comm]
def qf (M : Mat n) (x : X n) := dot x (mv M x)
@[fun_prop] lemma qf_cont (M : Mat n) : Continuous (qf M) := by unfold qf; /-> ⊢ Continuous fun x => (dot x) ((mv M) x) -/ fun_prop
lemma qf_add (M N : Mat n) (x) : qf (M+N) x = qf M x + qf N x := by simp [qf, mv_add]
lemma qf_smul (t : ℝ) (M : Mat n) (x) : qf (t•M) x = t*qf M x := by simp [qf, dot_mv, mul_sum, mul_assoc]
lemma pdT {M : Mat n} (h : M.PosDef) : Mᵀ = M := by simpa using h.1.eq
lemma pdU {M : Mat n} (h : M.PosDef) : IsUnit M.det := h.det_pos.ne'.isUnit
lemma qf_sum {M : Mat n} (h : Mᵀ = M) (x y) : qf M (x+y) = qf M x + 2*dot x (mv M y) + qf M y := by
  simp [qf, dot_tr M y x, h]; /-> ⊢ (dot x) ((mv M) x) + (dot x) ((mv M) y) + ((dot x) ((mv M) y) + (dot y) ((mv M) y)) = (dot x) ((mv M) x) + 2 * (dot x) ((mv M) y) + (dot y) ((mv M) y) -/ ring
abbrev EE (n : ℕ) := EuclideanSpace ℝ (Fin n × Fin 3)
def fl : X n ≃L[ℝ] EE n := LinearEquiv.toContinuousLinearEquiv
  { toFun := fun x => WithLp.toLp 2 fun p => x p.1 p.2, invFun := fun y i => WithLp.toLp 2 fun a => y (i,a),
    map_add' := fun _ _ => rfl, map_smul' := fun _ _ => rfl, left_inv := fun _ => rfl, right_inv := fun _ => rfl }
lemma fl_eq (x : X n) (p) : fl x p = x p.1 p.2 := rfl
lemma fl_mp : MeasurePreserving (fl (n := n)) := by
  have m : Measurable fun (x : X n) (p : Fin n × Fin 3) => x p.1 p.2 := by fun_prop
  refine (PiLp.volume_preserving_toLp _).comp (⟨m, ?_⟩ : MeasurePreserving _ volume volume)
  --> ⊢ Measure.map (fun x p => (x p.1).ofLp p.2) volume = volume
  refine (Measure.pi_eq fun s hs => ?_).symm
  --> s : (i : Fin n × Fin 3) → Set ((fun x => ℝ) i.2);  hs : ∀ (i : Fin n × Fin 3), MeasurableSet (s i)
  --> ⊢ (Measure.map (fun x p => (x p.1).ofLp p.2) volume) (Set.univ.pi s) = ∏ i, volume (s i)
  rw [Measure.map_apply m (.univ_pi hs)]
  --> ⊢ volume ((fun x p => (x p.1).ofLp p.2) ⁻¹' Set.univ.pi s) = ∏ i, volume (s i)
  have : (fun (x : X n) (p : Fin n × Fin 3) => x p.1 p.2) ⁻¹' Set.univ.pi s = Set.univ.pi fun i => WithLp.ofLp ⁻¹' Set.univ.pi fun a => s (i,a) := by ext; /-> x✝ : X n  ⊢ x✝ ∈ … ↔ x✝ ∈ … -/ simp
  rw [this, volume_pi_pi, Fintype.prod_prod_type]
  --> ⊢ ∏ i, volume (WithLp.ofLp ⁻¹' Set.univ.pi fun a => s (i, a)) = ∏ x, ∏ y, volume (s (x, y))
  congr 1; ext i
  --> i : Fin n  ⊢ volume (WithLp.ofLp ⁻¹' Set.univ.pi fun a => s (i, a)) = ∏ y, volume (s (i, y))
  rw [(PiLp.volume_preserving_ofLp _).measure_preimage (MeasurableSet.univ_pi fun a => hs _).nullMeasurableSet, volume_pi_pi]
lemma fl_int {E} [NormedAddCommGroup E] [NormedSpace ℝ E] (F : EE n → E) : ∫ x, F (fl x) = ∫ y, F y := fl_mp.integral_comp fl.toHomeomorph.measurableEmbedding F
lemma fl_dot (x y : X n) : ⟪fl x, fl y⟫ = dot x y := by simp [dot_eq, PiLp.inner_apply, Fintype.sum_prod_type, fl_eq]
lemma fl_nsq (x : X n) : ‖fl x‖^2 = dot x x := by rw [← fl_dot, real_inner_self_eq_norm_sq]
lemma mv_det (B : Mat n) : LinearMap.det (mv B).toLinearMap = B.det^3 := by
  let e := (fl (n := n)).toLinearEquiv.trans (WithLp.linearEquiv 2 ℝ _)
  have : e.toLinearMap ∘ₗ (mv B).toLinearMap ∘ₗ e.symm.toLinearMap = Matrix.toLin' (kroneckerMap (·*·) B (1 : Mat 3)) := by
    refine LinearMap.ext fun x => funext fun p => ?_
    --> x : (i : Fin n × Fin 3) → (fun x => ℝ) i;  p : Fin n × Fin 3
    --> ⊢ (↑e ∘ₗ ↑(mv B) ∘ₗ ↑e.symm) x p = (toLin' (kroneckerMap (fun x1 x2 => x1 * x2) B 1)) x p
    change mv B (fun i => WithLp.toLp 2 fun a => x (i,a)) p.1 p.2 = _
    --> ⊢ ((mv B) (fun i => WithLp.toLp 2 fun a => x (i, a)) p.1).ofLp p.2 = …
    simp [mv_eq, mulVec, dotProduct, Fintype.sum_prod_type, Matrix.one_apply]
  rw [← LinearMap.det_conj _ e, this, LinearMap.det_toLin', det_kronecker]; /-> ⊢ det B ^ Fintype.card (Fin 3) * det 1 ^ Fintype.card (Fin n) = det B ^ 3 -/ simp
lemma pd_diag {M : Mat n} (h : M.PosDef) : ∃ (U : Mat n) (d : Fin n → ℝ), U*Uᵀ = 1 ∧ Uᵀ*U = 1 ∧ (∀ i, 0 < d i) ∧ M = U*diagonal d*Uᵀ :=
  ⟨h.1.eigenvectorUnitary, h.1.eigenvalues, h.1.eigenvectorUnitary.2.2, h.1.eigenvectorUnitary.2.1, h.eigenvalues_pos, h.1.spectral_theorem⟩
lemma pd_sq {M : Mat n} (h : M.PosDef) : ∃ B : Mat n, IsUnit B.det ∧ M = Bᵀ*B := by
  obtain ⟨U,d,-,-,hd,e⟩ := pd_diag h
  --> U : Mat n;  d : Fin n → ℝ;  hd : ∀ (i : Fin n), 0 < d i;  e : M = U * diagonal d * Uᵀ
  have : M = (diagonal (fun i => √(d i))*Uᵀ)ᵀ*(diagonal (fun i => √(d i))*Uᵀ) := by
    rw [transpose_mul, mul_assoc, ← mul_assoc (diagonal _)ᵀ]; /-> ⊢ M = Uᵀᵀ * (((diagonal fun i => √(d i))ᵀ * diagonal fun i => √(d i)) * Uᵀ) -/ simp [mul_self_sqrt (hd _).le, e, mul_assoc]
  exact ⟨_, isUnit_of_mul_isUnit_right (by rw [← det_mul, ← this]; exact pdU h), this⟩
lemma qf_sq (B : Mat n) (x) : qf (Bᵀ*B) x = dot (mv B x) (mv B x) := by rw [qf, ← mv_mul, dot_tr]; /-> ⊢ (dot ((mv B) x)) ((mv Bᵀᵀ) x) = (dot ((mv B) x)) ((mv B) x) -/ rfl
def ZZ (M : Mat n) : ℝ := (√π^n/√M.det)^3
def ph (t : ℝ) : ℂ := Complex.exp (t*Complex.I)
lemma ph_add (a b) : ph (a+b) = ph a * ph b := by simp [ph, add_mul, Complex.exp_add]
lemma master {M : Mat n} (h : M.PosDef) (p : X n) : ∫ x, ph (-2*dot x p) * (rexp (-qf M x) : ℂ) = (ZZ M * rexp (-qf M⁻¹ p) : ℝ) := by
  obtain ⟨B,u,rfl⟩ := pd_sq h
  --> B : Mat n;  u : IsUnit (det B);  h : (Bᵀ * B).PosDef
  --> ⊢ ∫ (x : X n), ph (-2 * (dot x) p) * ↑(rexp (-qf (Bᵀ * B) x)) = ↑(ZZ (Bᵀ * B) * rexp (-qf (Bᵀ * B)⁻¹ p))
  set q := mv B⁻¹ᵀ p
  have e1 (x) : dot x p = dot (mv B x) q := by rw [dot_tr, transpose_transpose, mv_mul, nonsing_inv_mul _ u, mv_one, dot_symm]
  have e2 : qf (Bᵀ*B)⁻¹ p = dot q q := by rw [← qf_sq, Matrix.mul_inv_rev, transpose_transpose, transpose_nonsing_inv]
  have := integral_map (μ := volume) (φ := (mv B).toLinearMap) (mv B).continuous.aemeasurable (f := fun x => ph (-2*dot x q) * (rexp (-dot x x) : ℂ)) (Continuous.aestronglyMeasurable (by unfold ph; /-> ⊢ Continuous fun x => Complex.exp (↑(-2 * (dot x) q) * Complex.I) * ↑(rexp (-(dot x) x)) -/ fun_prop))
  --> this : ∫ (y : X n), ph (-2 * (dot y) q) * ↑(rexp (-(dot y) y)) ∂Measure.map (⇑↑(mv B)) volume = ∫ (x : X n), ph (-2 * (dot (↑(mv B) x)) q) * ↑(rexp (-(dot (↑(mv B) x)) (↑(mv B) x)))
  simp only [qf_sq, e1, e2]
  --> ⊢ ∫ (x : X n), ph (-2 * (dot ((mv B) x)) q) * ↑(rexp (-(dot ((mv B) x)) ((mv B) x))) = ↑(ZZ (Bᵀ * B) * rexp (-(dot q) q))
  refine this.symm.trans ?_
  --> ⊢ ∫ (y : X n), ph (-2 * (dot y) q) * ↑(rexp (-(dot y) y)) ∂Measure.map (⇑↑(mv B)) volume = ↑(ZZ (Bᵀ * B) * rexp (-(dot q) q))
  rw [Measure.map_linearMap_addHaar_eq_smul_addHaar _ (by rw [mv_det]; exact pow_ne_zero _ u.ne_zero), integral_smul_measure, mv_det, ENNReal.toReal_ofReal (abs_nonneg _)]
  --> ⊢ |(det B ^ 3)⁻¹| • ∫ (x : X n), ph (-2 * (dot x) q) * ↑(rexp (-(dot x) x)) ∂volume = ↑(ZZ (Bᵀ * B) * rexp (-(dot q) q))
  have g := GaussianFourier.integral_cexp_neg_mul_sq_norm_add (b := 1) (by simp) (-2*Complex.I) (fl q)
  --> g : ∫ (v : EE n), Complex.exp (-1 * ↑‖v‖ ^ 2 + -2 * Complex.I * ↑⟪fl q, v⟫) = (↑π / 1) ^ (↑(Module.finrank ℝ (EE n)) / 2) * Complex.exp ((-2 * Complex.I) ^ 2 * ↑‖fl q‖ ^ 2 / (4 * 1))
  rw [← fl_int] at g
  --> g : ∫ (x : X n), Complex.exp (-1 * ↑‖fl x‖ ^ 2 + -2 * Complex.I * ↑⟪fl q, fl x⟫) = …
  simp only [← Complex.ofReal_pow, fl_nsq, fl_dot] at g
  --> g : ∫ (x : X n), Complex.exp (-1 * ↑((dot x) x) + -2 * Complex.I * ↑((dot q) x)) = … * Complex.exp ((-2 * Complex.I) ^ 2 * ↑((dot q) q) / (4 * 1))
  have c : ((π:ℂ)/1)^((Module.finrank ℝ (EE n):ℂ)/2) = ((√π^n)^3:ℝ) := by
    rw [← pow_mul, sqrt_eq_rpow, ← rpow_natCast, ← rpow_mul pi_pos.le, Complex.ofReal_cpow pi_pos.le]; simp; congr 1; /-> ⊢ ↑n * 3 / 2 = 2⁻¹ * (↑n * 3) -/ ring
  have z (x) : ph (-2*dot x q) * (rexp (-dot x x) : ℂ) = Complex.exp (-1*dot x x + -2*Complex.I*dot q x) := by
    rw [ph, Complex.ofReal_exp, ← Complex.exp_add, dot_symm q]; push_cast; /-> ⊢ Complex.exp (-2 * ↑((dot x) q) * Complex.I + -↑((dot x) x)) = Complex.exp (-1 * ↑((dot x) x) + -2 * Complex.I * ↑((dot x) q)) -/ ring_nf
  simp only [z]; rw [g, c, ZZ, det_mul, det_transpose, sqrt_mul_self_eq_abs, abs_inv, abs_pow, mul_pow, Complex.I_sq, Complex.real_smul]
  --> ⊢ ↑(|det B| ^ 3)⁻¹ * (↑((√π ^ n) ^ 3) * Complex.exp ((-2) ^ 2 * -1 * ↑((dot q) q) / (4 * 1))) = ↑((√π ^ n / |det B|) ^ 3 * rexp (-(dot q) q))
  push_cast; /-> ⊢ (↑|det B| ^ 3)⁻¹ * ((↑√π ^ n) ^ 3 * …) = (↑√π ^ n / ↑|det B|) ^ 3 * Complex.exp (-↑((dot q) q)) -/ ring_nf
lemma ZZ_pos {M : Mat n} (h : M.PosDef) : 0 < ZZ M := by have := h.det_pos; unfold ZZ; /-> this : 0 < det M  ⊢ 0 < (√π ^ n / √(det M)) ^ 3 -/ positivity
lemma master0 {M : Mat n} (h : M.PosDef) : HI (fun x => rexp (-qf M x)) (ZZ M) := by
  have : ∫ x, rexp (-qf M x) = ZZ M := by
    have := master h 0
    --> this : ∫ (x : X n), ph (-2 * (dot x) 0) * ↑(rexp (-qf M x)) = ↑(ZZ M * rexp (-qf M⁻¹ 0))
    rw [show qf M⁻¹ 0 = 0 by simp [qf]] at this
    --> this : ∫ (x : X n), ph (-2 * (dot x) 0) * ↑(rexp (-qf M x)) = ↑(ZZ M * rexp (-0))
    apply Complex.ofReal_injective; rw [← integral_complex_ofReal]; /-> ⊢ ∫ (x : X n), ↑(rexp (-qf M x)) = ↑(ZZ M) -/ simpa [ph] using this
  exact ⟨.of_integral_ne_zero (this ▸ (ZZ_pos h).ne'), this⟩
def gs : 𝓢(EE n, ℝ) where
  toFun x := rexp (-‖x‖^2)
  smooth' := (contDiff_norm_sq ℝ).neg.exp
  decay' k j := by
    --> ⊢ ∃ C, ∀ (x : EE n), ‖x‖ ^ k * ‖iteratedFDeriv ℝ j (fun x => rexp (-‖x‖ ^ 2)) x‖ ≤ C
    have t : (fun x : EE n => -‖x‖^2).HasTemperateGrowth := (Function.hasTemperateGrowth_norm_sq _).neg
    obtain ⟨l,C,C0,H⟩ := t.norm_iteratedFDeriv_le_uniform j
    --> l : ℕ;  C : ℝ;  C0 : 0 ≤ C
    --> H : ∀ N ≤ j, ∀ (x : EE n), ‖iteratedFDeriv ℝ N (fun x => -‖x‖ ^ 2) x‖ ≤ C * (1 + ‖x‖) ^ l
    refine ⟨j.factorial*(C+1)^j*rexp ((k+l*j:ℕ)^2), fun x => ?_⟩
    --> x : EE n  ⊢ … ≤ ↑j.factorial * (C + 1) ^ j * rexp (↑(k + l * j) ^ 2)
    have x1 : 1 ≤ 1+‖x‖ := by simp
    have := norm_iteratedFDeriv_comp_le (n := j) contDiff_exp t.1 (mod_cast le_top) x (C := rexp (-‖x‖^2)) (D := (C+1)*(1+‖x‖)^l)
      (fun i _ => by simp [norm_iteratedFDeriv_eq_norm_iteratedDeriv, iteratedDeriv_eq_iterate])
      (fun i a b => (H i b x).trans (le_trans (by gcongr; linarith) (le_self_pow₀ (one_le_mul_of_one_le_of_one_le (by linarith) (one_le_pow₀ x1)) (by omega))))
    --> this : ‖iteratedFDeriv ℝ j (rexp ∘ fun x => -‖x‖ ^ 2) x‖ ≤ ↑j.factorial * rexp (-‖x‖ ^ 2) * ((C + 1) * (1 + ‖x‖) ^ l) ^ j
    calc _ ≤ (1+‖x‖)^k * (j.factorial*rexp (-‖x‖^2)*((C+1)*(1+‖x‖)^l)^j) := mul_le_mul (by gcongr; simp) this (by positivity) (by positivity)
      _ = j.factorial*(C+1)^j*((1+‖x‖)^(k+l*j)*rexp (-‖x‖^2)) := by rw [mul_pow, ← pow_mul, pow_add]; /-> ⊢ (1 + ‖x‖) ^ k * (↑j.factorial * rexp (-‖x‖ ^ 2) * ((C + 1) ^ j * (1 + ‖x‖) ^ (l * j))) = ↑j.factorial * (C + 1) ^ j * ((1 + ‖x‖) ^ k * (1 + ‖x‖) ^ (l * j) * rexp (-‖x‖ ^ 2)) -/ ring
      _ ≤ j.factorial*(C+1)^j*((rexp ‖x‖)^(k+l*j)*rexp (-‖x‖^2)) := by gcongr; /-> ⊢ 1 + ‖x‖ ≤ rexp ‖x‖ -/ linarith [add_one_le_exp ‖x‖]
      _ ≤ _ := by
        rw [← Real.exp_nat_mul, ← Real.exp_add]; gcongr; generalize ((k+l*j:ℕ):ℝ) = r; /-> r : ℝ  ⊢ r * ‖x‖ + -‖x‖ ^ 2 ≤ r ^ 2 -/ nlinarith [sq_nonneg (r-‖x‖)]
def nu (M : Mat n) : ℝ := 1/(√√π^n*√M.det)^3
lemma exG {M : Mat n} (h : M.PosDef) (c : X n) : ∃ f : S n, ∀ x, f x = nu M * rexp (-qf M⁻¹ (x-c)) := by
  obtain ⟨B,u,e⟩ := pd_sq h.inv
  --> B : Mat n;  u : IsUnit (det B);  e : M⁻¹ = Bᵀ * B
  let L : X n ≃L[ℝ] X n := .equivOfInverse (mv B) (mv B⁻¹) (fun x => by simp [mv_mul, nonsing_inv_mul _ u]) (fun x => by simp [mv_mul, mul_nonsing_inv _ u])
  refine ⟨nu M • sh (-c) (SchwartzMap.compCLMOfContinuousLinearEquiv ℝ (L.trans fl) gs), fun x => ?_⟩
  --> x : X n
  --> ⊢ (nu M • (sh (-c)) ((SchwartzMap.compCLMOfContinuousLinearEquiv ℝ (L.trans fl)) gs)) x = nu M * rexp (-qf M⁻¹ (x - c))
  rw [e, qf_sq, ← fl_nsq, SchwartzMap.smul_apply, sh_eq, sub_eq_add_neg]; /-> ⊢ nu M • … (x + -c) = nu M * rexp (-‖fl ((mv B) (x + -c))‖ ^ 2) -/ rfl
open Classical in
def G (M : Mat n) (c : X n) : S n := if h : M.PosDef then (exG h c).choose else 0
lemma G_eq {M : Mat n} (h : M.PosDef) (c x) : G M c x = nu M * rexp (-qf M⁻¹ (x-c)) := by rw [G, dif_pos h]; /-> ⊢ ⋯.choose x = nu M * rexp (-qf M⁻¹ (x - c)) -/ exact (exG h c).choose_spec x
def cx : S n →L[ℝ] 𝓢(EE n, ℂ) := (SchwartzMap.postcompCLM Complex.ofRealCLM).comp (SchwartzMap.compCLMOfContinuousLinearEquiv ℝ fl.symm)
lemma cx_eq (f : S n) (y) : cx f y = f (fl.symm y) := rfl
open FourierTransform in
def FT : S n →L[ℝ] 𝓢(X n, ℂ) := (SchwartzMap.compCLMOfContinuousLinearEquiv ℝ (fl.trans (LinearEquiv.smulOfNeZero ℝ (EE n) π⁻¹ (by positivity)).toContinuousLinearEquiv)).comp ((SchwartzMap.fourierTransformCLM ℝ).comp cx)
open FourierTransform in
lemma FT_def (f : S n) (p) : FT f p = 𝓕 (cx f) (π⁻¹ • fl p) := rfl
lemma FT_eq (f : S n) (p) : FT f p = ∫ x, ph (-2*dot x p) * f x := by
  rw [FT_def, SchwartzMap.fourier_coe, Real.fourier_eq', ← fl_int]
  --> ⊢ ∫ (x : X n), Complex.exp (↑(-2 * π * ⟪fl x, π⁻¹ • fl p⟫) * Complex.I) • (cx f) (fl x) = …
  congr 1; ext x
  --> x : X n
  --> ⊢ Complex.exp (↑(-2 * π * ⟪fl x, π⁻¹ • fl p⟫) * Complex.I) • (cx f) (fl x) = ph (-2 * (dot x) p) * ↑(f x)
  rw [inner_smul_right, fl_dot, cx_eq, ph, smul_eq_mul, fl.symm_apply_apply]; congr 4; /-> ⊢ -2 * π * (π⁻¹ * (dot x) p) = -2 * (dot x) p -/ field_simp
lemma FT_sh (v) (f : S n) (p) : FT (sh v f) p = ph (2*dot v p) * FT f p := by
  rw [FT_eq, FT_eq, ← integral_const_mul, ← integral_add_right_eq_self (fun x => _*(ph _*(f x:ℂ))) v]
  --> ⊢ ∫ (x : X n), ph (-2 * (dot x) p) * ↑(((sh v) f) x) = ∫ (x : X n), ph (2 * (dot v) p) * (ph (-2 * (dot (x + v)) p) * ↑(f (x + v))) ∂volume
  congr 1; ext x; rw [← mul_assoc, ← ph_add, sh_eq]; congr 2; simp; /-> x : X n  ⊢ -(2 * (dot x) p) = 2 * (dot v) p + -(2 * ((dot x) p + (dot v) p)) -/ ring
open LineDeriv in
lemma FT_D (v) (f : S n) (p) : FT (D v f) p = 2*Complex.I*dot p v * FT f p := by
  have : cx (D v f) = ∂_{fl v} (cx f) := by
    ext y; rw [SchwartzMap.lineDerivOp_apply, lineDeriv]; simp only [cx_eq, map_add, map_smul, fl.symm_apply_apply]
    --> y : EE n  ⊢ ↑(((D v) f) (fl.symm y)) = deriv (fun t => ↑(f (fl.symm y + t • v))) 0
    exact (D_has v f _).ofReal_comp.deriv.symm
  --> this : cx ((D v) f) = ∂_{fl v} (cx f)
  rw [FT_def, FT_def, this, SchwartzMap.fourier_lineDerivOp_eq, SchwartzMap.smul_apply, SchwartzMap.smulLeftCLM_apply_apply (by fun_prop), real_inner_smul_left, fl_dot]
  --> ⊢ (2 * ↑π * Complex.I) • (π⁻¹ * (dot p) v) • (FourierTransform.fourier (cx f)) (π⁻¹ • fl p) = 2 * Complex.I * ↑((dot p) v) * (FourierTransform.fourier (cx f)) (π⁻¹ • fl p)
  simp; /-> ⊢ 2 * ↑π * Complex.I * ((↑π)⁻¹ * ↑((dot p) v) * …) = … -/ field_simp
def cr (n : ℕ) : ℝ := 1/(π^n)^3
def sd (p : X n) : BF n := LinearMap.mk₂ ℝ (fun f g => cr n*((FT f p).re*(FT g p).re+(FT f p).im*(FT g p).im)) (by intros; simp; ring) (by intros; simp; ring) (by intros; simp; ring) (by intros; simp; /-> c✝ : ℝ;  m✝ n✝ : S n  ⊢ cr n * (((FT m✝) p).re * (c✝ * ((FT n✝) p).re) + ((FT m✝) p).im * (c✝ * ((FT n✝) p).im)) = c✝ * (cr n * (((FT m✝) p).re * ((FT n✝) p).re + ((FT m✝) p).im * ((FT n✝) p).im)) -/ ring)
lemma sd_eq (p : X n) (f g) : sd p f g = cr n*((FT f p).re*(FT g p).re+(FT f p).im*(FT g p).im) := rfl
lemma sd_symm (p : X n) (f g) : sd p f g = sd p g f := by simp only [sd_eq]; /-> ⊢ cr n * (((FT f) p).re * ((FT g) p).re + ((FT f) p).im * ((FT g) p).im) = cr n * (((FT g) p).re * ((FT f) p).re + ((FT g) p).im * ((FT f) p).im) -/ ring
lemma sd_pos (p : X n) (f) : 0 ≤ sd p f f := by simp only [sd_eq, cr, ← sq]; /-> ⊢ 0 ≤ 1 / (π ^ n) ^ 3 * (((FT f) p).re ^ 2 + ((FT f) p).im ^ 2) -/ positivity
lemma sd_int {w : X n → ℝ} (h : w.HasTemperateGrowth) (f g) : Integrable fun p => w p * sd p f g := by
  have := ((good_t h ((FT f).postcompCLM Complex.reCLM) ((FT g).postcompCLM Complex.reCLM)).add (good_t h ((FT f).postcompCLM Complex.imCLM) ((FT g).postcompCLM Complex.imCLM))).const_mul (cr n)
  --> this : Integrable (fun x => cr n * ((fun x => w x * (((SchwartzMap.postcompCLM Complex.reCLM) (FT f)) x * ((SchwartzMap.postcompCLM Complex.reCLM) (FT g)) x)) + fun x => w x * (((SchwartzMap.postcompCLM Complex.imCLM) (FT f)) x * ((SchwartzMap.postcompCLM Complex.imCLM) (FT g)) x)) x) volume
  exact this.congr (ae_of_all _ fun p => by simp [sd_eq]; /-> p : X n  ⊢ cr n * (w p * (((FT f) p).re * ((FT g) p).re) + w p * (((FT f) p).im * ((FT g) p).im)) = w p * (cr n * (((FT f) p).re * ((FT g) p).re + ((FT f) p).im * ((FT g) p).im)) -/ ring)
open FourierTransform in
lemma ip_sd (f g : S n) : HI (fun p => sd p f g) (ip f g) := by
  have I (f g : S n) : HI (fun p => sd p f g) _ := ⟨by simpa using sd_int (.const 1) f g, rfl⟩
  --> I : ∀ (f g : S n), HI (fun p => ((sd p) f) g) (∫ (x : X n), (fun p => ((sd p) f) g) x)
  have this (f : S n) : HI (fun p => sd p f f) (ip f f) := by
    refine ⟨(I f f).1, ?_⟩
    --> ⊢ ∫ (x : X n), (fun p => ((sd p) f) f) x = (ip f) f
    have a := Measure.integral_comp_inv_smul volume (fun y => ‖𝓕 (cx f) y‖^2) π
    --> a : ∫ (x : EE n), ‖(𝓕 (cx f)) (π⁻¹ • x)‖ ^ 2 = |π ^ Module.finrank ℝ (EE n)| • ∫ (x : EE n), ‖(𝓕 (cx f)) x‖ ^ 2
    rw [SchwartzMap.integral_norm_sq_fourier, ← fl_int, ← fl_int] at a
    --> a : ∫ (x : X n), ‖(𝓕 (cx f)) (π⁻¹ • fl x)‖ ^ 2 = |π ^ Module.finrank ℝ (EE n)| • ∫ (x : X n), ‖(cx f) (fl x)‖ ^ 2
    simp only [← FT_def, Complex.sq_norm, Complex.normSq_apply, cx_eq] at a
    --> a : ∫ (x : X n), ((FT f) x).re * ((FT f) x).re + ((FT f) x).im * ((FT f) x).im = |π ^ Module.finrank ℝ (EE n)| • ∫ (x : X n), (↑(f (fl.symm (fl x)))).re * (↑(f (fl.symm (fl x)))).re + (↑(f (fl.symm (fl x)))).im * (↑(f (fl.symm (fl x)))).im
    simp only [sd_eq]; rw [integral_const_mul, a]; /-> ⊢ cr n * |π ^ Module.finrank ℝ (EE n)| • ∫ (x : X n), (↑(f (fl.symm (fl x)))).re * (↑(f (fl.symm (fl x)))).re + (↑(f (fl.symm (fl x)))).im * (↑(f (fl.symm (fl x)))).im = (ip f) f -/ simp [(ip_hi f f).2, cr, abs_of_pos pi_pos, pow_mul]
  convert ((this (f+g)).sub (this (f-g))).mul (1/4) using 1
  --> ⊢ (fun p => ((sd p) f) g) = fun x => 1 / 4 * (((sd x) (f + g)) (f + g) - ((sd x) (f - g)) (f - g))
  · ext p; simp [sd_symm p g f]; /-> p : X n  ⊢ ((sd p) f) g = 4⁻¹ * (((sd p) f) f + ((sd p) f) g + (((sd p) f) g + ((sd p) g) g) - (((sd p) f) f - ((sd p) f) g - (((sd p) f) g - ((sd p) g) g))) -/ ring
  --> ⊢ (ip f) g = 1 / 4 * ((ip (f + g)) (f + g) - (ip (f - g)) (f - g))
  · simp [ip_symm g f]; /-> ⊢ (ip f) g = 4⁻¹ * ((ip f) f + (ip f) g + ((ip f) g + (ip g) g) - ((ip f) f - (ip f) g - ((ip f) g - (ip g) g))) -/ ring
def tt (p : X n) := 2*dot p p
def aa (p : X n) := ∑ i, cos (2*dot (sv i) p)
lemma tt_pos (p : X n) : 0 ≤ tt p := by have := dot_pos p; unfold tt; /-> this : 0 ≤ (dot p) p  ⊢ 0 ≤ 2 * (dot p) p -/ positivity
lemma tt_t : (tt (n := n)).HasTemperateGrowth := by
  refine tg ((Function.HasTemperateGrowth.const (2:ℝ)).mul ((Function.hasTemperateGrowth_norm_sq (EE n)).comp fl.hasTemperateGrowth)) fun p => ?_
  --> p : X n  ⊢ tt p = ((fun x => 2) * (fun x => ‖x‖ ^ 2) ∘ ⇑fl) p
  simp [tt, fl_nsq]
lemma kin_sd (f g : S n) : HI (fun p => tt p * sd p f g) (kin f g) := by
  simp only [kin_eq, ki_eq]
  --> ⊢ HI (fun p => tt p * ((sd p) f) g) (∑ x, 1 / 2 * ∑ a, (ip ((D (ek x a)) f)) ((D (ek x a)) g))
  refine (HI.sum _ fun i _ => (HI.sum _ fun a _ => ip_sd _ _).mul _).cg fun p => ?_
  --> p : X n  ⊢ ∑ i, 1 / 2 * ∑ i_1, ((sd p) ((D (ek i i_1)) f)) ((D (ek i i_1)) g) = tt p * ((sd p) f) g
  simp only [sd_eq, FT_D, ek, dot_single, tt]; rw [dot_eq, mul_sum, sum_mul]
  --> ⊢ ∑ x, 1 / 2 * ∑ i, cr n * ((2 * Complex.I * ↑⟪p x, EuclideanSpace.single i 1⟫ * (FT f) p).re * (2 * Complex.I * ↑⟪p x, EuclideanSpace.single i 1⟫ * (FT g) p).re + (2 * Complex.I * ↑⟪p x, EuclideanSpace.single i 1⟫ * (FT f) p).im * (2 * Complex.I * ↑⟪p x, EuclideanSpace.single i 1⟫ * (FT g) p).im) = ∑ i, 2 * ⟪p i, p i⟫ * (cr n * (((FT f) p).re * ((FT g) p).re + ((FT f) p).im * ((FT g) p).im))
  refine sum_congr rfl fun i _ => ?_
  --> i : Fin n;  x✝ : i ∈ univ
  --> ⊢ 1 / 2 * ∑ i_1, cr n * ((2 * Complex.I * ↑⟪p i, EuclideanSpace.single i_1 1⟫ * (FT f) p).re * (2 * Complex.I * ↑⟪p i, EuclideanSpace.single i_1 1⟫ * (FT g) p).re + (2 * Complex.I * ↑⟪p i, EuclideanSpace.single i_1 1⟫ * (FT f) p).im * (2 * Complex.I * ↑⟪p i, EuclideanSpace.single i_1 1⟫ * (FT g) p).im) = …
  simp only [inn]; simp [Fin.sum_univ_three]; ring
@[simp] lemma ph_re (t) : (ph t).re = cos t := Complex.exp_ofReal_mul_I_re t
@[simp] lemma ph_im (t) : (ph t).im = sin t := Complex.exp_ofReal_mul_I_im t
lemma ac_sd (f g : S n) : HI (fun p => aa p * sd p f g) (ac f g) := by
  simp only [ac_eq, ai_eq, aa, sum_mul]
  --> ⊢ HI (fun p => ∑ i, cos (2 * (dot (sv i)) p) * ((sd p) f) g) (∑ i, 1 / 2 * ((ip f) ((sh (sv i)) g) + (ip ((sh (sv i)) f)) g))
  refine HI.sum _ fun i _ => (((ip_sd _ _).add (ip_sd _ _)).mul _).cg fun p => ?_
  --> i : Fin n;  x✝ : i ∈ univ;  p : X n
  --> ⊢ 1 / 2 * (((sd p) f) ((sh (sv i)) g) + ((sd p) ((sh (sv i)) f)) g) = cos (2 * (dot (sv i)) p) * ((sd p) f) g
  simp [sd_eq, FT_sh]; ring
lemma aa_le (p : X n) : |aa p| ≤ n := (Finset.abs_sum_le_sum_abs _ _).trans ((sum_le_sum fun i _ => abs_cos_le_one _).trans (by simp))
lemma ac_le (f : S n) : ac f f ≤ n*ip f f := (ac_sd f f).le ((ip_sd f f).mul _) fun p => mul_le_mul_of_nonneg_right (abs_le.1 (aa_le p)).2 (sd_pos _ _)
lemma ac_ge (f : S n) : -n*ip f f ≤ ac f f := ((ip_sd f f).mul _).le (ac_sd f f) fun p => mul_le_mul_of_nonneg_right (abs_le.1 (aa_le p)).1 (sd_pos _ _)
lemma ac_kin (f : S 1) : ip f f - 0.1444*kin f f ≤ ac f f := ((ip_sd f f).sub ((kin_sd f f).mul _)).le (ac_sd f f) fun p => by
  --> ⊢ ((sd p) f) f - 0.1444 * (tt p * ((sd p) f) f) ≤ aa p * ((sd p) f) f
  have : 1-0.1444*tt p ≤ aa p := by
    rw [aa, Fin.sum_univ_one]; refine le_trans ?_ one_sub_sq_div_two_le_cos
    --> ⊢ 1 - 0.1444 * tt p ≤ 1 - (2 * (dot (sv 0)) p) ^ 2 / 2
    simp only [tt, dot_eq, inn]; simp [sv, zv]; /-> ⊢ 1 ≤ 1 - (2 * (0.38 * (p 0).ofLp 2)) ^ 2 / 2 + 0.1444 * (2 * ((p 0).ofLp 0 * (p 0).ofLp 0 + (p 0).ofLp 1 * (p 0).ofLp 1 + (p 0).ofLp 2 * (p 0).ofLp 2)) -/ nlinarith [sq_nonneg (p 0 0), sq_nonneg (p 0 1)]
  nlinarith [sd_pos p f]
def hw (t : ℝ) (a b : ℕ) (p : X n) := rexp (-t*tt p)*aa p^b*tt p^a
def Ht (t : ℝ) (a b : ℕ) : BF n := IF sd (hw t a b)
lemma Ht_hi {t : ℝ} (h : 0 ≤ t) (a b) (f g : S n) : HI (fun p => hw t a b p * sd p f g) (Ht t a b f g) := by
  have this (f g : S n) : Integrable fun p => hw t a b p * sd p f g := by
    have := (sd_int (tt_t.pow a) f g).bdd_mul (f := fun p => rexp (-t*tt p)*aa p^b) (c := 1*n^b) (Continuous.aestronglyMeasurable (by unfold tt aa; fun_prop)) (ae_of_all _ fun p => by
      --> p : X n  ⊢ ‖rexp (-t * tt p) * aa p ^ b‖ ≤ 1 * ↑n ^ b
      rw [norm_mul, norm_pow]; gcongr
      --> ⊢ ‖rexp (-t * tt p)‖ ≤ 1
      · simpa using mul_nonneg h (tt_pos p)
      --> ⊢ ‖aa p‖ ≤ ↑n
      · exact aa_le p)
    --> this : Integrable (fun x => rexp (-t * tt x) * aa x ^ b * ((tt ^ a) x * ((sd x) f) g)) volume
    simpa only [hw, mul_assoc, Pi.pow_apply] using this
  exact ⟨this f g, (IF_eq this f g).symm⟩
lemma Ht_symm (t a b) (f g : S n) : Ht t a b f g = Ht t a b g f := IF_symm _ sd_symm _ _
lemma ip_Ht (f g : S n) : ip f g = Ht 0 0 0 f g := (ip_sd f g).eq (Ht_hi le_rfl _ _ _ _) (by simp [hw])
lemma kin_Ht (f g : S n) : kin f g = Ht 0 1 0 f g := (kin_sd f g).eq (Ht_hi le_rfl _ _ _ _) (by simp [hw])
lemma ac_Ht (f g : S n) : ac f g = Ht 0 0 1 f g := (ac_sd f g).eq (Ht_hi le_rfl _ _ _ _) (by simp [hw])
lemma dot_perm (P : Equiv.Perm (Fin n)) (x y : X n) : dot (x∘P) (y∘P) = dot x y := by simp only [dot_eq]; /-> ⊢ ∑ i, ⟪(x ∘ ⇑P) i, (y ∘ ⇑P) i⟫ = ∑ i, ⟪x i, y i⟫ -/ exact Equiv.sum_comp P fun i => ⟪x i,y i⟫
lemma Ht_act {t : ℝ} (h : 0 ≤ t) (a b P) (f g : S n) : Ht t a b (act P f) (act P g) = Ht t a b f g := by
  refine (Ht_hi h _ _ _ _).perm (Ht_hi h _ _ _ _) P fun p => ?_
  --> p : X n  ⊢ hw t a b p * ((sd p) ((act P) f)) ((act P) g) = hw t a b (p ∘ ⇑P) * ((sd (p ∘ ⇑P)) f) g
  have e (f : S n) : FT f (p∘P) = FT (act P f) p := by rw [FT_eq, FT_eq, ← int_perm P]; /-> ⊢ ∫ (x : X n), ph (-2 * (dot (x ∘ ⇑P)) (p ∘ ⇑P)) * ↑(f (x ∘ ⇑P)) = ∫ (x : X n), ph (-2 * (dot x) p) * ↑(((act P) f) x) -/ simp only [dot_perm, act_eq]
  have : aa (p∘P) = aa p := by simp only [aa, dot_symm (sv _)]; simp only [sv, dot_single]; /-> ⊢ ∑ x, cos (2 * ⟪(p ∘ ⇑P) x, zv 0.38⟫) = ∑ x, cos (2 * ⟪p x, zv 0.38⟫) -/ exact Equiv.sum_comp P fun i => cos (2*⟪p i, zv 0.38⟫)
  simp only [sd_eq, e, hw, tt, dot_perm, this]
def HQ (t : ℝ) (g x y : S n) := Ht t 0 0 g g + 2*Ht t 1 0 g x + Ht t 2 0 x x + 2*Ht t 0 1 g y + 2*Ht t 1 1 x y + Ht t 0 2 y y
lemma heat (K : ℕ) (t w : ℕ → ℝ) (c : ℝ) (hc : 0 < c) (ht : ∀ j < K, 0 ≤ t j) (H : ∀ r, 0 ≤ r → 1 ≤ (r+c)*∑ j ∈ range K, w j*rexp (-t j*r))
    {d : ℝ} (hd : 0 < d) (v g x y : S n) : 2*(ip v g + kin v x + ac v y) ≤ d*(kin v v + c*ip v v) + d⁻¹*∑ j ∈ range K, w j*HQ (t j) g x y := by
  have Q (j) (hj : j ∈ range K) : HI (fun p => rexp (-t j*tt p)*sd p (g+tt p•x+aa p•y) (g+tt p•x+aa p•y)) (HQ (t j) g x y) := by
    have h := Ht_hi (n := n) (ht j (by simpa using hj))
    --> h : ∀ (a b : ℕ) (f g : S n), HI (fun p => hw (t j) a b p * ((sd p) f) g) (((Ht (t j) a b) f) g)
    refine ((((((h _ _ _ _).add ((h _ _ _ _).mul _)).add (h _ _ _ _)).add ((h _ _ _ _).mul _)).add ((h _ _ _ _).mul _)).add (h _ _ _ _)).cg fun p => ?_
    --> p : X n
    --> ⊢ hw (t j) 0 0 p * ((sd p) g) g + 2 * (hw (t j) 1 0 p * ((sd p) g) x) + hw (t j) 2 0 p * ((sd p) x) x + 2 * (hw (t j) 0 1 p * ((sd p) g) y) + 2 * (hw (t j) 1 1 p * ((sd p) x) y) + hw (t j) 0 2 p * ((sd p) y) y = …
    simp [hw, sd_symm p x g, sd_symm p y g, sd_symm p y x]; ring
  refine ((((ip_sd v g).add (kin_sd v x)).add (ac_sd v y)).mul _).le ((((kin_sd v v).add ((ip_sd v v).mul _)).mul _).add ((HI.sum _ fun j hj => (Q j hj).mul _).mul _)) fun p => ?_
  --> p : X n
  --> ⊢ 2 * (((sd p) v) g + tt p * ((sd p) v) x + aa p * ((sd p) v) y) ≤ d * (tt p * ((sd p) v) v + c * ((sd p) v) v) + d⁻¹ * ∑ i ∈ range K, w i * (rexp (-t i * tt p) * ((sd p) (g + tt p • x + aa p • y)) (g + tt p • x + aa p • y))
  simp only [← mul_assoc, ← sum_mul]
  --> ⊢ … ≤ … + (d⁻¹ * ∑ i ∈ range K, w i * rexp (-t i * tt p)) * …
  rw [show sd p v g + tt p*sd p v x + aa p*sd p v y = sd p v (g+tt p•x+aa p•y) by simp]
  --> ⊢ 2 * ((sd p) v) (g + tt p • x + aa p • y) ≤ …
  generalize g+tt p•x+aa p•y = f
  --> f : S n  ⊢ 2 * ((sd p) v) f ≤ … + … * ((sd p) f) f
  have r := tt_pos p
  --> r : 0 ≤ tt p
  have a := mul_le_mul_of_nonneg_right (H _ r) (sd_pos p f)
  --> a : 1 * ((sd p) f) f ≤ ((tt p + c) * ∑ j ∈ range K, w j * rexp (-t j * tt p)) * ((sd p) f) f
  have b := sd_pos p ((d*(tt p+c))•v-f)
  --> b : 0 ≤ ((sd p) ((d * (tt p + c)) • v - f)) ((d * (tt p + c)) • v - f)
  generalize ∑ j ∈ range K, w j*rexp (-t j*tt p) = s at *
  --> s : ℝ;  a : 1 * ((sd p) f) f ≤ (tt p + c) * s * ((sd p) f) f
  --> ⊢ 2 * ((sd p) v) f ≤ d * (tt p * ((sd p) v) v + c * ((sd p) v) v) + d⁻¹ * s * ((sd p) f) f
  simp only [map_sub, map_smul, LinearMap.sub_apply, LinearMap.smul_apply, smul_eq_mul, sd_symm p f v] at b
  --> b : 0 ≤ d * (tt p + c) * (d * (tt p + c) * ((sd p) v) v - ((sd p) v) f) - (d * (tt p + c) * ((sd p) v) f - ((sd p) f) f)
  field_simp
  --> ⊢ 2 * ((sd p) v) f * d ≤ d ^ 2 * ((sd p) v) v * (tt p + c) + s * ((sd p) f) f
  apply le_of_mul_le_mul_left _ (show 0 < tt p+c by positivity)
  --> ⊢ (tt p + c) * (2 * ((sd p) v) f * d) ≤ (tt p + c) * (d ^ 2 * ((sd p) v) v * (tt p + c) + s * ((sd p) f) f)
  linear_combination a + b
end
section
lemma HI.val {α} [MeasureSpace α] {f : α → ℝ} {a b} (h : HI f a) (e : a = b) : HI f b := e ▸ h
lemma HI.tr {f : X n → ℝ} {a} (h : HI f a) (c) : HI (fun x => f (x-c)) a := ⟨h.1.comp_sub_right c, by rw [integral_sub_right_eq_self, h.2]⟩
lemma mom {r F : X n → ℝ} (hr : ∀ x, 0 ≤ r x) {a : ℝ → ℝ} {t b c : ℝ} (h : ∀ s, t ≤ s → HI (fun x => rexp (-s*r x)*F x) (a s))
    (k : HI (fun x => rexp (-t*r x)*r x*F x) b) (d : HasDerivAt a (-c) t) : b = c := by
  have l := (hasDerivAt_iff_tendsto_slope.1 d).mono_left (nhdsGT_le_nhdsNE t)
  --> l : Tendsto (slope a t) (𝓝[>] t) (𝓝 (-c))
  have I (s) (hs : t < s) := ((h s hs.le).sub (h t le_rfl)).mul (s-t)⁻¹
  --> I : ∀ (s : ℝ), t < s → HI (fun x => (s - t)⁻¹ * (rexp (-s * r x) * F x - rexp (-t * r x) * F x)) ((s - t)⁻¹ * (a s - a t))
  have := tendsto_integral_filter_of_dominated_convergence (μ := volume) (l := 𝓝[>] t) (F := fun s x => (s-t)⁻¹*(rexp (-s*r x)*F x - rexp (-t*r x)*F x)) (f := fun x => -(rexp (-t*r x)*r x*F x)) _
    (eventually_nhdsWithin_of_forall fun s hs => (I s hs).1.1) (eventually_nhdsWithin_of_forall fun s (hs : t < s) => ae_of_all _ fun x => by
      --> s : ℝ;  hs : t < s;  x : X n
      --> ⊢ ‖(s - t)⁻¹ * (rexp (-s * r x) * F x - rexp (-t * r x) * F x)‖ ≤ ‖rexp (-t * r x) * r x * F x‖
      have s0 := sub_pos.2 hs
      --> s0 : 0 < s - t
      rw [← sub_mul, ← mul_assoc, norm_mul, norm_mul _ (F x)]; gcongr
      --> ⊢ ‖(s - t)⁻¹ * (rexp (-s * r x) - rexp (-t * r x))‖ ≤ ‖rexp (-t * r x) * r x‖
      refine le_trans ?_ (le_abs_self _)
      --> ⊢ ‖(s - t)⁻¹ * (rexp (-s * r x) - rexp (-t * r x))‖ ≤ rexp (-t * r x) * r x
      rw [norm_mul, norm_inv, norm_of_nonneg s0.le, inv_mul_le_iff₀ s0, norm_of_nonpos (sub_nonpos.2 (exp_le_exp.2 (by nlinarith [hr x]))), show -s*r x = -t*r x + -(s-t)*r x by ring, Real.exp_add]
      --> ⊢ -(rexp (-t * r x) * rexp (-(s - t) * r x) - rexp (-t * r x)) ≤ (s - t) * (rexp (-t * r x) * r x)
      nlinarith [add_one_le_exp (-(s-t)*r x), exp_pos (-t*r x)]) k.1.norm
    (ae_of_all _ fun x => (hasDerivAt_iff_tendsto_slope.1 ((((hasDerivAt_neg' t).mul_const (r x)).exp.mul_const (F x)).congr_deriv (by ring))).mono_left (nhdsGT_le_nhdsNE t))
  --> this : Tendsto (fun n_1 => ∫ (a : X n), (n_1 - t)⁻¹ * (rexp (-n_1 * r a) * F a - rexp (-t * r a) * F a)) (𝓝[>] t) (𝓝 (∫ (a : X n), -(rexp (-t * r a) * r a * F a)))
  rw [integral_neg, k.2] at this
  --> this : Tendsto … (𝓝[>] t) (𝓝 (-b))
  exact neg_injective (tendsto_nhds_unique (l := 𝓝[>] t) (this.congr' (eventually_nhdsWithin_of_forall fun s hs => (I s hs).2)) l)
def h0 (M : Mat n) (d : X n) := rexp (-qf M⁻¹ d)/√M.det^3
def b1 (W : Mat n) (d : X n) := 3*W.trace - 2*qf (W*W) d
def b2 (W : Mat n) (d : X n) := b1 W d^2 + 6*(W*W).trace - 8*qf (W*W*W) d
def Mt (M : Mat n) (t : ℝ) : Mat n := M + (2*t)•1
lemma Mt_pd {M : Mat n} (h : M.PosDef) {t} (ht : 0 ≤ t) : (Mt M t).PosDef := h.add_posSemidef (PosSemidef.one.smul (by positivity))
@[simp] lemma Mt0 (M : Mat n) : Mt M 0 = M := by simp [Mt]
lemma h_der {M : Mat n} (h : M.PosDef) (d : X n) {t} (ht : 0 ≤ t) :
    HasDerivAt (fun t => h0 (Mt M t) d) (-(h0 (Mt M t) d*b1 (Mt M t)⁻¹ d)) t ∧
    HasDerivAt (fun t => b1 (Mt M t)⁻¹ d) (b1 (Mt M t)⁻¹ d^2 - b2 (Mt M t)⁻¹ d) t := by
  obtain ⟨U,l,u1,u2,hl,e⟩ := pd_diag h
  --> U : Mat n;  l : Fin n → ℝ;  u1 : U * Uᵀ = 1;  u2 : Uᵀ * U = 1;  hl : ∀ (i : Fin n), 0 < l i
  --> e : M = U * diagonal l * Uᵀ
  obtain ⟨F,hF⟩ : ∃ F : (Fin n → ℝ) → Mat n, ∀ a, F a = U*diagonal a*Uᵀ := ⟨_, fun _ => rfl⟩
  have Fm (a b) : F a*F b = F (fun i => a i*b i) := by simp only [hF, ← diagonal_mul_diagonal, mul_assoc]; /-> ⊢ U * (diagonal a * (Uᵀ * (U * (diagonal b * Uᵀ)))) = U * (diagonal a * (diagonal b * Uᵀ)) -/ rw [← mul_assoc Uᵀ, u2, one_mul]
  have Ft (a) : (F a).trace = ∑ i, a i := by rw [hF, trace_mul_cycle, u2]; /-> ⊢ (1 * diagonal a).trace = ∑ i, a i -/ simp
  have Fd (a) : (F a).det = ∏ i, a i := by rw [hF, det_mul_comm, ← mul_assoc, u2]; /-> ⊢ (1 * diagonal a).det = ∏ i, a i -/ simp
  obtain ⟨q,Fq⟩ : ∃ q : Fin n → ℝ, ∀ a, qf (F a) d = ∑ i, a i*q i := ⟨fun i => ⟪mv Uᵀ d i, mv Uᵀ d i⟫, fun a => by
    --> a : Fin n → ℝ  ⊢ qf (F a) d = ∑ i, a i * (fun i => ⟪(mv Uᵀ) d i, (mv Uᵀ) d i⟫) i
    rw [hF, qf, ← mv_mul, ← mv_mul, dot_tr, dot_symm, dot_mv]; /-> ⊢ ∑ i, ∑ j, diagonal a i j * ⟪(mv Uᵀ) d i, (mv Uᵀ) d j⟫ = ∑ i, a i * (fun i => ⟪(mv Uᵀ) d i, (mv Uᵀ) d i⟫) i -/ simp [diagonal_apply]⟩
  have E (s) : Mt M s = F fun i => l i+2*s := by rw [hF, ← diagonal_add, ← smul_one_eq_diagonal]; /-> ⊢ Mt M s = U * (diagonal l + (2 * s) • 1) * Uᵀ -/ simp [Mt, e, mul_add, add_mul, u1]
  have p0 (i) : 0 < l i+2*t := by linarith [hl i]
  have ev : ∀ᶠ s in 𝓝 t, ∀ i, 0 < l i+2*s := eventually_all.2 fun i => continuousAt_const.eventually_lt (by fun_prop) (p0 i)
  have EI (s) (p : ∀ i, 0 < l i+2*s) : (Mt M s)⁻¹ = F fun i => (l i+2*s)⁻¹ := inv_eq_right_inv (by rw [E, Fm, hF]; /-> s : ℝ;  p : ∀ (i : Fin n), 0 < l i + 2 * s  ⊢ (U * diagonal fun i => (l i + 2 * s) * (l i + 2 * s)⁻¹) * Uᵀ = 1 -/ simp [(p _).ne', u1])
  have H (s) (p : ∀ i, 0 < l i+2*s) : h0 (Mt M s) d = rexp (-(∑ i, ((l i+2*s)⁻¹*q i + 3/2*log (l i+2*s)))) := by
    rw [h0, EI s p, Fq, E, Fd, sum_add_distrib, ← mul_sum, ← Real.log_prod fun i _ => (p i).ne', sqrt_eq_rpow, rpow_def_of_pos (Finset.prod_pos fun i _ => p i), ← Real.exp_nat_mul, ← Real.exp_sub]
    --> ⊢ rexp (-∑ i, (l i + 2 * s)⁻¹ * q i - ↑3 * (log (∏ i, (l i + 2 * s)) * (1 / 2))) = rexp (-(∑ x, (l x + 2 * s)⁻¹ * q x + 3 / 2 * log (∏ i, (l i + 2 * s))))
    congr 1; push_cast; /-> ⊢ -∑ i, (l i + 2 * s)⁻¹ * q i - 3 * … = -(∑ i, (l i + 2 * s)⁻¹ * q i + 3 / 2 * log (∏ i, (l i + 2 * s))) -/ ring
  have d0 (i) := ((hasDerivAt_id' t).const_mul 2).const_add (l i)
  --> d0 : ∀ (i : Fin n), HasDerivAt (fun x => l i + 2 * x) (2 * 1) t
  have d1 (i) := (d0 i).fun_inv (p0 i).ne'
  --> d1 : ∀ (i : Fin n), HasDerivAt (fun i_1 => (l i + 2 * i_1)⁻¹) (-(2 * 1) / (l i + 2 * t) ^ 2) t
  constructor
  --> ⊢ HasDerivAt (fun t => h0 (Mt M t) d) (-(h0 (Mt M t) d * b1 (Mt M t)⁻¹ d)) t
  · refine ((HasDerivAt.fun_sum fun i _ => ((d1 i).mul_const (q i)).fun_add (((d0 i).log (p0 i).ne').const_mul (3/2))).fun_neg.exp.congr_of_eventuallyEq (ev.mono H)).congr_deriv ?_
    --> ⊢ rexp (-∑ i, ((l i + 2 * t)⁻¹ * q i + 3 / 2 * log (l i + 2 * t))) * -∑ i, (-(2 * 1) / (l i + 2 * t) ^ 2 * q i + 3 / 2 * (2 * 1 / (l i + 2 * t))) = -(h0 (Mt M t) d * b1 (Mt M t)⁻¹ d)
    rw [H t p0, EI t p0, b1, Fm, Ft, Fq, mul_neg]; congr 2
    --> ⊢ … = 3 * ∑ i, (l i + 2 * t)⁻¹ - 2 * ∑ i, (l i + 2 * t)⁻¹ * (l i + 2 * t)⁻¹ * q i
    simp only [mul_sum, ← sum_sub_distrib]; refine sum_congr rfl fun i _ => ?_
    --> i : Fin n;  x✝ : i ∈ univ
    --> ⊢ -(2 * 1) / (l i + 2 * t) ^ 2 * q i + 3 / 2 * (2 * 1 / (l i + 2 * t)) = 3 * (l i + 2 * t)⁻¹ - 2 * ((l i + 2 * t)⁻¹ * (l i + 2 * t)⁻¹ * q i)
    generalize l i+2*t = z; /-> z : ℝ  ⊢ -(2 * 1) / z ^ 2 * q i + 3 / 2 * (2 * 1 / z) = 3 * z⁻¹ - 2 * (z⁻¹ * z⁻¹ * q i) -/ ring
  --> ⊢ HasDerivAt (fun t => b1 (Mt M t)⁻¹ d) (b1 (Mt M t)⁻¹ d ^ 2 - b2 (Mt M t)⁻¹ d) t
  · refine ((((HasDerivAt.fun_sum (u := univ) fun i _ => d1 i).const_mul 3).fun_sub ((HasDerivAt.fun_sum (u := univ) fun i _ => ((d1 i).fun_mul (d1 i)).mul_const (q i)).const_mul 2)).congr_of_eventuallyEq (ev.mono fun s p => by simp only [EI s p, b1, Fm, Ft, Fq])).congr_deriv ?_
    --> ⊢ 3 * ∑ i, -(2 * 1) / (l i + 2 * t) ^ 2 - 2 * ∑ i, (-(2 * 1) / (l i + 2 * t) ^ 2 * (l i + 2 * t)⁻¹ + (l i + 2 * t)⁻¹ * (-(2 * 1) / (l i + 2 * t) ^ 2)) * q i = b1 (Mt M t)⁻¹ d ^ 2 - b2 (Mt M t)⁻¹ d
    rw [b2, show ∀ a b c : ℝ, a-(a+b-c) = c-b by intros; /-> ⊢ a✝ - (a✝ + b✝ - c✝) = c✝ - b✝ -/ ring]
    --> ⊢ … = 8 * qf ((Mt M t)⁻¹ * (Mt M t)⁻¹ * (Mt M t)⁻¹) d - 6 * ((Mt M t)⁻¹ * (Mt M t)⁻¹).trace
    simp only [EI t p0, Fm, Ft, Fq, mul_sum, ← sum_sub_distrib]; refine sum_congr rfl fun i _ => ?_
    --> i : Fin n;  x✝ : i ∈ univ
    --> ⊢ 3 * (-(2 * 1) / (l i + 2 * t) ^ 2) - 2 * (… * q i) = 8 * ((l i + 2 * t)⁻¹ * (l i + 2 * t)⁻¹ * (l i + 2 * t)⁻¹ * q i) - 6 * ((l i + 2 * t)⁻¹ * (l i + 2 * t)⁻¹)
    generalize l i+2*t = z; /-> z : ℝ  ⊢ 3 * (-(2 * 1) / z ^ 2) - 2 * ((-(2 * 1) / z ^ 2 * z⁻¹ + z⁻¹ * (-(2 * 1) / z ^ 2)) * q i) = 8 * (z⁻¹ * z⁻¹ * z⁻¹ * q i) - 6 * (z⁻¹ * z⁻¹) -/ ring
lemma sh_G {A : Mat n} (h : A.PosDef) (v c) : sh v (G A c) = G A (c-v) := by ext x; rw [sh_eq, G_eq h, G_eq h]; congr 4; /-> x : X n  ⊢ x + v - c = x - (c - v) -/ abel
lemma FT_G {A : Mat n} (h : A.PosDef) (c p) : FT (G A c) p = ph (-2*dot c p)*((√√π^n)^3*rexp (-qf A p) : ℝ) := by
  rw [show G A c = sh (-c) (G A 0) by simp [sh_G h], FT_sh, FT_eq]
  --> ⊢ ph (2 * (dot (-c)) p) * ∫ (x : X n), ph (-2 * (dot x) p) * ↑((G A 0) x) = …
  congr 1
  --> ⊢ ph (2 * (dot (-c)) p) = ph (-2 * (dot c) p)
  · simp
  --> ⊢ ∫ (x : X n), ph (-2 * (dot x) p) * ↑((G A 0) x) = ↑((√√π ^ n) ^ 3 * rexp (-qf A p))
  simp only [G_eq h, sub_zero, Complex.ofReal_mul, mul_left_comm (ph _)]
  --> ⊢ ∫ (x : X n), ↑(nu A) * (ph (-2 * (dot x) p) * ↑(rexp (-qf A⁻¹ x))) = ↑((√√π ^ n) ^ 3) * ↑(rexp (-qf A p))
  rw [integral_const_mul, master h.inv, nonsing_inv_nonsing_inv _ (pdU h)]; simp only [← Complex.ofReal_mul]; congr 1
  --> ⊢ nu A * (ZZ A⁻¹ * rexp (-qf A p)) = (√√π ^ n) ^ 3 * rexp (-qf A p)
  have := h.det_pos
  --> this : 0 < det A
  have p : 0 < √π := by positivity
  --> ⊢ nu A * (ZZ A⁻¹ * rexp (-qf A p✝)) = (√√π ^ n) ^ 3 * rexp (-qf A p✝)
  rw [nu, ZZ, det_nonsing_inv, Ring.inverse_eq_inv, sqrt_inv, show √π^n = √√π^n*√√π^n by rw [← mul_pow, mul_self_sqrt p.le]]; /-> ⊢ 1 / (√√π ^ n * √(det A)) ^ 3 * ((√√π ^ n * √√π ^ n / (√(det A))⁻¹) ^ 3 * rexp (-qf A p✝)) = (√√π ^ n) ^ 3 * rexp (-qf A p✝) -/ field_simp
lemma Ht_der {t : ℝ} (ht : 0 ≤ t) {a} {f g : S n} {F : ℝ → ℝ} {c} (h : ∀ s, 0 ≤ s → Ht s a 0 f g = F s) (d : HasDerivAt F (-c) t) : Ht t (a+1) 0 f g = c :=
  mom (F := fun p => tt p^a*sd p f g) tt_pos (fun s hs => ((Ht_hi (ht.trans hs) a 0 f g).val (h s (ht.trans hs))).cg fun p => by unfold hw; ring) ((Ht_hi ht _ _ f g).cg fun p => by unfold hw; ring) d
lemma Ht_sh {t : ℝ} (ht : 0 ≤ t) (a b) (f g : S n) : Ht t a (b+1) f g = ∑ i, 1/2*(Ht t a b f (sh (sv i) g) + Ht t a b f (sh (-sv i) g)) :=
  (Ht_hi ht _ _ _ _).eq (HI.sum _ fun i _ => ((Ht_hi ht _ _ _ _).add (Ht_hi ht _ _ _ _)).mul _) fun p => by
    --> ⊢ hw t a (b + 1) p * ((sd p) f) g = ∑ i, 1 / 2 * (hw t a b p * ((sd p) f) ((sh (sv i)) g) + hw t a b p * ((sd p) f) ((sh (-sv i)) g))
    rw [show hw t a (b+1) p = aa p*hw t a b p by unfold hw; ring, aa, sum_mul, sum_mul]
    --> ⊢ ∑ i, cos (2 * (dot (sv i)) p) * hw t a b p * ((sd p) f) g = …
    refine sum_congr rfl fun i _ => ?_
    --> i : Fin n;  x✝ : i ∈ univ
    --> ⊢ cos (2 * (dot (sv i)) p) * hw t a b p * ((sd p) f) g = 1 / 2 * (hw t a b p * ((sd p) f) ((sh (sv i)) g) + hw t a b p * ((sd p) f) ((sh (-sv i)) g))
    simp [sd_eq, FT_sh]; ring
section
variable {A B : Mat n} (hA : A.PosDef) (hB : B.PosDef) {t : ℝ} (ht : 0 ≤ t) (a b : X n)
include hA hB ht
lemma Ht0 : Ht t 0 0 (G A a) (G B b) = h0 (Mt (A+B) t) (a-b) := by
  have P := Mt_pd (hA.add hB) ht
  --> P : PosDef (Mt (A + B) t)
  have m := master P (a-b)
  --> m : ∫ (x : X n), ph (-2 * (dot x) (a - b)) * ↑(rexp (-qf (Mt (A + B) t) x)) = ↑(ZZ (Mt (A + B) t) * rexp (-qf (Mt (A + B) t)⁻¹ (a - b)))
  have := integral_re (Integrable.of_integral_ne_zero (by rw [m]; /-> ⊢ ↑(ZZ (Mt (A + B) t) * rexp (-qf (Mt (A + B) t)⁻¹ (a - b))) ≠ 0 -/ exact Complex.ofReal_ne_zero.2 (mul_pos (ZZ_pos P) (exp_pos _)).ne'))
  --> this : ∫ (x : X n), RCLike.re (ph (-2 * (dot x) (a - b)) * ↑(rexp (-qf (Mt (A + B) t) x))) = RCLike.re (∫ (x : X n), ph (-2 * (dot x) (a - b)) * ↑(rexp (-qf (Mt (A + B) t) x)))
  rw [m] at this
  --> this : … = RCLike.re ↑(ZZ (Mt (A + B) t) * rexp (-qf (Mt (A + B) t)⁻¹ (a - b)))
  simp only [RCLike.re_to_complex, Complex.re_mul_ofReal, ph_re, Complex.ofReal_re] at this
  --> this : ∫ (x : X n), cos (-2 * (dot x) (a - b)) * rexp (-qf (Mt (A + B) t) x) = ZZ (Mt (A + B) t) * rexp (-qf (Mt (A + B) t)⁻¹ (a - b))
  have e (p) : hw t 0 0 p*sd p (G A a) (G B b) = cr n*(√√π^n*√√π^n)^3*(cos (-2*dot p (a-b))*rexp (-qf (Mt (A+B) t) p)) := by
    rw [map_sub, mul_sub, cos_sub, Mt, qf_add, qf_add, qf_smul, show 2*t*qf 1 p = t*tt p by simp [qf,tt]; /-> ⊢ 2 * t * (dot p) p = t * (2 * (dot p) p) -/ ring]
    --> ⊢ … = cr n * (√√π ^ n * √√π ^ n) ^ 3 * ((cos (-2 * (dot p) a) * cos (-2 * (dot p) b) + sin (-2 * (dot p) a) * sin (-2 * (dot p) b)) * rexp (-(qf A p + qf B p + t * tt p)))
    simp only [sd_eq, FT_G hA, FT_G hB, Complex.re_mul_ofReal, Complex.im_mul_ofReal, ph_re, ph_im, hw, neg_add, Real.exp_add, dot_symm p, neg_mul]; ring
  rw [← (Ht_hi ht _ _ _ _).2]; simp only [e]
  --> ⊢ ∫ (x : X n), cr n * (√√π ^ n * √√π ^ n) ^ 3 * (cos (-2 * (dot x) (a - b)) * rexp (-qf (Mt (A + B) t) x)) = h0 (Mt (A + B) t) (a - b)
  rw [integral_const_mul, this, ← mul_pow, mul_self_sqrt (sqrt_nonneg _), cr, ZZ, h0, show π^n = √π^n*√π^n by rw [← mul_pow, mul_self_sqrt pi_pos.le]]
  --> ⊢ 1 / (√π ^ n * √π ^ n) ^ 3 * (√π ^ n) ^ 3 * ((√π ^ n / √(det (Mt (A + B) t))) ^ 3 * rexp (-qf (Mt (A + B) t)⁻¹ (a - b))) = rexp (-qf (Mt (A + B) t)⁻¹ (a - b)) / √(det (Mt (A + B) t)) ^ 3
  field_simp
lemma Ht1 : Ht t 1 0 (G A a) (G B b) = h0 (Mt (A+B) t) (a-b)*b1 (Mt (A+B) t)⁻¹ (a-b) :=
  Ht_der ht (fun _ hs => Ht0 hA hB hs a b) (h_der (hA.add hB) _ ht).1
lemma Ht2 : Ht t 2 0 (G A a) (G B b) = h0 (Mt (A+B) t) (a-b)*b2 (Mt (A+B) t)⁻¹ (a-b) :=
  Ht_der ht (fun _ hs => Ht1 hA hB hs a b) (((h_der (hA.add hB) (a-b) ht).1.fun_mul (h_der (hA.add hB) (a-b) ht).2).congr_deriv (by ring))
end
def Ph (v q s : ℝ) := rexp (-(s*q/(1+s*v)))/√(1+s*v)^3
lemma marg {M : Mat n} (h : M.PosDef) (w : Fin n → ℝ) (u : Space) {s} (hs : 0 ≤ s) :
    HI (fun x => rexp (-s*‖Ln w x+u‖^2)*rexp (-qf M x)) (ZZ M*Ph (w ⬝ᵥ M⁻¹ *ᵥ w) (‖u‖^2) s) := by
  have v0 : 0 ≤ w ⬝ᵥ M⁻¹ *ᵥ w := h.inv.posSemidef.dotProduct_mulVec_nonneg w
  have P : (M+s•vecMulVec w w).PosDef := h.add_posSemidef ((posSemidef_vecMulVec_self_star w).smul hs)
  have dt : (M+s•vecMulVec w w).det = M.det*(1+s*(w ⬝ᵥ M⁻¹ *ᵥ w)) := by
    rw [← vecMulVec_smul, vecMulVec_eq Unit, det_add_replicateCol_mul_replicateRow (pdU h), det_unique (n := Unit), Matrix.mul_assoc]
    --> ⊢ det M * (1 + replicateRow Unit (s • w) * (M⁻¹ * replicateCol Unit w)) default default = det M * (1 + s * w ⬝ᵥ M⁻¹ *ᵥ w)
    simp [Matrix.mul_apply, dotProduct, mulVec, mul_sum, mul_assoc]
  set y : X n := fun i => (M⁻¹ *ᵥ w) i • u
  have y1 : Ln w y = (w ⬝ᵥ M⁻¹ *ᵥ w)•u := by simp only [Ln_eq, y, smul_smul, ← Finset.sum_smul]; /-> ⊢ (∑ i, w i * (M⁻¹ *ᵥ w) i) • u = (w ⬝ᵥ M⁻¹ *ᵥ w) • u -/ rfl
  have y2 (x) : dot x (mv M y) = ⟪Ln w x, u⟫ := by
    have this (i : Fin n) : mv M y i = (M *ᵥ M⁻¹ *ᵥ w) i•u := by simp only [mv_eq, y, smul_smul, ← Finset.sum_smul]; /-> ⊢ (∑ i_1, M i i_1 * (M⁻¹ *ᵥ w) i_1) • u = (M *ᵥ M⁻¹ *ᵥ w) i • u -/ rfl
    simp only [dot_eq, this]
    --> ⊢ ∑ x_1, ⟪x x_1, (M *ᵥ M⁻¹ *ᵥ w) x_1 • u⟫ = ⟪(Ln w) x, u⟫
    simp [mul_nonsing_inv _ (pdU h), Ln_eq, sum_inner, inner_smul_left, inner_smul_right]
  have q (x) : qf (vecMulVec w w) x = ‖Ln w x‖^2 := by
    rw [← real_inner_self_eq_norm_sq, qf, dot_mv, Ln_eq, sum_inner]; simp only [inner_sum, real_inner_smul_left, inner_smul_right, vecMulVec_apply]
    --> ⊢ ∑ i, ∑ j, w i * w j * ⟪x i, x j⟫ = ∑ x_1, ∑ x_2, w x_2 * (w x_1 * ⟪x x_1, x x_2⟫)
    congr! 2; /-> x✝¹ : Fin n;  a✝¹ : x✝¹ ∈ univ;  x✝ : Fin n;  a✝ : x✝ ∈ univ  ⊢ w x✝¹ * w x✝ * ⟪x x✝¹, x x✝⟫ = w x✝ * (w x✝¹ * ⟪x x✝¹, x x✝⟫) -/ ring
  generalize w ⬝ᵥ M⁻¹ *ᵥ w = v at *
  --> v : ℝ;  v0 : 0 ≤ v;  dt : det (M + s • vecMulVec w w) = det M * (1 + s * v);  y1 : (Ln w) y = v • u
  --> ⊢ HI (fun x => rexp (-s * ‖(Ln w) x + u‖ ^ 2) * rexp (-qf M x)) (ZZ M * Ph v (‖u‖ ^ 2) s)
  refine ((((master0 P).tr (-((s/(1+s*v))•y))).mul (rexp (-(s*‖u‖^2/(1+s*v))))).cg fun x => ?_).val ?_
  --> x : X n
  --> ⊢ rexp (-(s * ‖u‖ ^ 2 / (1 + s * v))) * rexp (-qf (M + s • vecMulVec w w) (x - -((s / (1 + s * v)) • y))) = …
  · rw [← Real.exp_add, ← Real.exp_add, sub_neg_eq_add, qf_add, qf_smul, q, qf_sum (pdT h)]; congr 1
    --> ⊢ -(s * ‖u‖ ^ 2 / (1 + s * v)) + -(qf M x + 2 * (dot x) ((mv M) ((s / (1 + s * v)) • y)) + qf M ((s / (1 + s * v)) • y) + s * ‖(Ln w) (x + (s / (1 + s * v)) • y)‖ ^ 2) = -s * ‖(Ln w) x + u‖ ^ 2 + -qf M x
    simp only [qf, map_smul, map_add, LinearMap.smul_apply, y1, y2, nsq, inn]
    simp; field_simp; ring
  --> ⊢ rexp (-(s * ‖u‖ ^ 2 / (1 + s * v))) * ZZ (M + s • vecMulVec w w) = ZZ M * Ph v (‖u‖ ^ 2) s
  · rw [ZZ, ZZ, dt, sqrt_mul h.det_pos.le, Ph]; /-> ⊢ rexp (-(s * ‖u‖ ^ 2 / (1 + s * v))) * (√π ^ n / (√(det M) * √(1 + s * v))) ^ 3 = (√π ^ n / √(det M)) ^ 3 * (rexp (-(s * ‖u‖ ^ 2 / (1 + s * v))) / √(1 + s * v) ^ 3) -/ ring
def cou (v q : ℝ) := 2/√π*Numerics.boys 0 (q/v)/√v
def rad (v q : ℝ) := (q+v/2)*cou v q + √v*rexp (-(q/v))/√π
lemma subst {v : ℝ} (hv : 0 < v) {F f : ℝ → ℝ} (d : ∀ u, HasDerivAt F (f u) u) (p : ∀ u, u^2 ≤ 1 → 0 ≤ f u) :
    IntegrableOn (fun t => f (√v*t/√(1+t^2*v))*(√v/√(1+t^2*v)^3)) (Set.Ioi 0) ∧ ∫ t in Set.Ioi 0, f (√v*t/√(1+t^2*v))*(√v/√(1+t^2*v)^3) = F 1 - F (√v*0/√(1+0^2*v)) := by
  have D (t : ℝ) : HasDerivAt (fun t => F (√v*t/√(1+t^2*v))) (f (√v*t/√(1+t^2*v))*(√v/√(1+t^2*v)^3)) t := by
    refine (d _).comp t ((((hasDerivAt_id' t).const_mul √v).fun_div ((((hasDerivAt_pow 2 t).mul_const v).const_add 1).sqrt (by positivity)) (by positivity)).congr_deriv ?_)
    --> ⊢ (√v * 1 * √(1 + t ^ 2 * v) - √v * t * (↑2 * t ^ (2 - 1) * v / (2 * √(1 + t ^ 2 * v)))) / √(1 + t ^ 2 * v) ^ 2 = √v / √(1 + t ^ 2 * v) ^ 3
    have a : 0 < √(1+t^2*v) := by positivity
    have b : √(1+t^2*v)^2 = 1+t^2*v := sq_sqrt (by positivity)
    generalize √(1+t^2*v) = z at *
    --> z : ℝ;  a : 0 < z;  b : z ^ 2 = 1 + t ^ 2 * v
    --> ⊢ (√v * 1 * z - √v * t * (↑2 * t ^ (2 - 1) * v / (2 * z))) / z ^ 2 = √v / z ^ 3
    norm_num; field_simp; /-> ⊢ z ^ 2 - t ^ 2 * v = 1 -/ linarith
  have P (t : ℝ) : 0 ≤ f (√v*t/√(1+t^2*v))*(√v/√(1+t^2*v)^3) := mul_nonneg (p _ (by
    --> t : ℝ  ⊢ (√v * t / √(1 + t ^ 2 * v)) ^ 2 ≤ 1
    rw [div_pow, mul_pow, sq_sqrt hv.le, sq_sqrt (by positivity), div_le_one (by positivity)]; linarith)) (by positivity)
  have L : Tendsto (fun t => F (√v*t/√(1+t^2*v))) atTop (𝓝 (F 1)) := by
    refine (d 1).continuousAt.tendsto.comp ?_
    --> ⊢ Tendsto (fun t => √v * t / √(1 + t ^ 2 * v)) atTop (𝓝 1)
    have := (tendsto_const_nhds (x := √v)).div (((tendsto_inv_atTop_zero (𝕜 := ℝ)).pow 2).add_const v).sqrt (by positivity)
    --> this : Tendsto ((fun x => √v) / fun x => √(x⁻¹ ^ 2 + v)) atTop (𝓝 (√v / √(0 ^ 2 + v)))
    rw [show √v/√(0^2+v) = 1 by simp [(sqrt_pos.2 hv).ne']] at this
    --> this : Tendsto ((fun x => √v) / fun x => √(x⁻¹ ^ 2 + v)) atTop (𝓝 1)
    refine this.congr' ((eventually_gt_atTop 0).mono fun t ht => ?_)
    --> t : ℝ;  ht : 0 < t
    --> ⊢ ((fun x => √v) / fun x => √(x⁻¹ ^ 2 + v)) t = (fun t => √v * t / √(1 + t ^ 2 * v)) t
    simp only [Pi.div_apply]
    --> ⊢ √v / √(t⁻¹ ^ 2 + v) = √v * t / √(1 + t ^ 2 * v)
    rw [show t⁻¹^2+v = (1+t^2*v)/t^2 by field_simp, sqrt_div (by positivity), sqrt_sq ht.le]; /-> ⊢ √v / (√(1 + t ^ 2 * v) / t) = √v * t / √(1 + t ^ 2 * v) -/ field_simp
  exact ⟨integrableOn_Ioi_deriv_of_nonneg' (fun t _ => D t) (fun t _ => P t) L, integral_Ioi_of_hasDerivAt_of_nonneg' (fun t _ => D t) (fun t _ => P t) L⟩
lemma lap {r F : X n → ℝ} (cr : Continuous r) (cF : Continuous F) (r0 : ∀ x, 0 ≤ r x) (F0 : ∀ x, 0 ≤ F x) {a : ℝ → ℝ} (h : ∀ t : ℝ, HI (fun x => rexp (-t^2*r x^2)*F x) (a t)) (I : IntegrableOn a (Set.Ioi 0)) :
    ∫ x, 1/r x*F x = 2/√π*∫ t in Set.Ioi 0, a t := by
  have := integral_integral_swap (μ := volume.restrict (Set.Ioi (0:ℝ))) (ν := volume) (f := fun t x => rexp (-t^2*r x^2)*F x) ((integrable_prod_iff (Continuous.aestronglyMeasurable (by unfold Function.uncurry; fun_prop))).2 ⟨ae_of_all _ fun t => (h t).1, by
    --> ⊢ Integrable (fun x => ∫ (y : X n), ‖Function.uncurry (fun t x => rexp (-t ^ 2 * r x ^ 2) * F x) (x, y)‖) (volume.restrict (Set.Ioi 0))
    simp only [Function.uncurry, norm_of_nonneg (mul_nonneg (exp_pos _).le (F0 _)), (h _).2]; /-> ⊢ Integrable (fun x => a x) (volume.restrict (Set.Ioi 0)) -/ exact I⟩)
  --> this : ∫ (x : ℝ) in Set.Ioi 0, ∫ (y : X n), rexp (-x ^ 2 * r y ^ 2) * F y = ∫ (y : X n), ∫ (x : ℝ) in Set.Ioi 0, rexp (-x ^ 2 * r y ^ 2) * F y
  simp only [(h _).2] at this
  --> this : ∫ (x : ℝ) in Set.Ioi 0, a x = ∫ (y : X n), ∫ (x : ℝ) in Set.Ioi 0, rexp (-x ^ 2 * r y ^ 2) * F y
  rw [this, ← integral_const_mul]; congr 1; ext x
  --> x : X n  ⊢ 1 / r x * F x = 2 / √π * ∫ (x_1 : ℝ) in Set.Ioi 0, rexp (-x_1 ^ 2 * r x ^ 2) * F x
  simp only [show ∀ t : ℝ, -t^2*r x^2 = -r x^2*t^2 by intro; /-> t✝ : ℝ  ⊢ -t✝ ^ 2 * r x ^ 2 = -r x ^ 2 * t✝ ^ 2 -/ ring]
  --> ⊢ 1 / r x * F x = 2 / √π * ∫ (x_1 : ℝ) in Set.Ioi 0, rexp (-r x ^ 2 * x_1 ^ 2) * F x
  rw [integral_mul_const, integral_gaussian_Ioi, sqrt_div pi_pos.le, sqrt_sq (r0 x)]; /-> ⊢ 1 / r x * F x = 2 / √π * (√π / r x / 2 * F x) -/ field_simp
lemma CR {w : Fin n → ℝ} {i} (hw : w i = 1) (R) (f g : S n) (p : ∀ x, 0 ≤ f x*g x) {v q K} (hv : 0 < v) (hq : 0 ≤ q)
    (h : ∀ s, 0 ≤ s → HI (fun x => rexp (-s*‖Ln w x-R‖^2)*(f x*g x)) (K*Ph v q s)) : Co w R f g = ip f g*cou v q ∧ Ra w R f g = ip f g*rad v q := by
  rw [show ip f g = K by simpa [Ph] using (ip_hi f g).eq (h 0 le_rfl) (by simp)]
  --> ⊢ ((Co w R) f) g = K * cou v q ∧ ((Ra w R) f) g = K * rad v q
  have d (u : ℝ) := ((by fun_prop : Continuous fun u : ℝ => rexp (-(q/v)*u^2)).integral_hasStrictDerivAt 0 u).hasDerivAt
  --> d : ∀ (u : ℝ), HasDerivAt (fun u => ∫ (x : ℝ) in 0..u, rexp (-(q / v) * x ^ 2)) (rexp (-(q / v) * u ^ 2)) u
  have U (t : ℝ) : (√v*t/√(1+t^2*v))^2 = v*t^2/(1+t^2*v) := by rw [div_pow, mul_pow, sq_sqrt hv.le, sq_sqrt (by positivity)]
  have E (t : ℝ) : -(q/v)*(v*t^2/(1+t^2*v)) = -(t^2*q/(1+t^2*v)) := by field_simp
  have b : ∫ u in (0:ℝ)..1, rexp (-(q/v)*u^2) = Numerics.boys 0 (q/v) := by simp [Numerics.boys]
  constructor
  --> ⊢ ((Co w R) f) g = K * cou v q
  · have s := subst hv d fun _ _ => (exp_pos _).le
    --> s : IntegrableOn (fun t => rexp (-(q / v) * (√v * t / √(1 + t ^ 2 * v)) ^ 2) * (√v / √(1 + t ^ 2 * v) ^ 3)) (Set.Ioi 0) volume ∧ ∫ (t : ℝ) in Set.Ioi 0, rexp (-(q / v) * (√v * t / √(1 + t ^ 2 * v)) ^ 2) * (√v / √(1 + t ^ 2 * v) ^ 3) = (∫ (x : ℝ) in 0..1, rexp (-(q / v) * x ^ 2)) - ∫ (x : ℝ) in 0..√v * 0 / √(1 + 0 ^ 2 * v), rexp (-(q / v) * x ^ 2)
    rw [← (Co_hi hw R f g).2, lap (by fun_prop) (by fun_prop) (fun _ => norm_nonneg _) p (fun t => (h _ (sq_nonneg t)).val ?_) (s.1.const_mul (K/√v)), integral_const_mul, s.2, b]
    --> ⊢ 2 / √π * (K / √v * (Numerics.boys 0 (q / v) - ∫ (x : ℝ) in 0..√v * 0 / √(1 + 0 ^ 2 * v), rexp (-(q / v) * x ^ 2))) = K * cou v q
    · simp [cou]; /-> ⊢ 2 / √π * (K / √v * Numerics.boys 0 (q / v)) = K * (2 / √π * Numerics.boys 0 (q / v) / √v) -/ ring
    --> t : ℝ
    --> ⊢ K * Ph v q (t ^ 2) = K / √v * (rexp (-(q / v) * (√v * t / √(1 + t ^ 2 * v)) ^ 2) * (√v / √(1 + t ^ 2 * v) ^ 3))
    · simp only [U,E,Ph]; generalize rexp _ = z; /-> z : ℝ  ⊢ K * (z / √(1 + t ^ 2 * v) ^ 3) = K / √v * (z * (√v / √(1 + t ^ 2 * v) ^ 3)) -/ field_simp
  --> ⊢ ((Ra w R) f) g = K * rad v q
  have s := subst hv (f := fun u => rexp (-(q/v)*u^2)*(3/2*v*(1-u^2)+q*(1-u^2)^2)) (F := fun u => (q+v/2)*(∫ u in (0:ℝ)..u, rexp (-(q/v)*u^2)) + (v*u-v/2*u^3)*rexp (-(q/v)*u^2))
    (fun u => (((d u).const_mul _).fun_add ((((hasDerivAt_id' u).const_mul v).fun_sub ((hasDerivAt_pow 3 u).const_mul _)).fun_mul ((hasDerivAt_pow 2 u).const_mul _).exp)).congr_deriv (by generalize rexp _ = z; norm_num; field_simp; /-> u z : ℝ  ⊢ z * (q * 2 + v + (v * (2 - 3 * u ^ 2) + -(q * 2 * u ^ 2 * (2 - u ^ 2)))) = z * (1 - u ^ 2) * (v * 3 + q * 2 * (1 - u ^ 2)) -/ ring))
    (fun u hu => by have := sub_nonneg.2 hu; /-> u : ℝ;  hu : u ^ 2 ≤ 1;  this : 0 ≤ 1 - u ^ 2  ⊢ 0 ≤ rexp (-(q / v) * u ^ 2) * (3 / 2 * v * (1 - u ^ 2) + q * (1 - u ^ 2) ^ 2) -/ positivity)
  have e (r z : ℝ) : r*z = 1/r*(r^2*z) := by by_cases h : r = 0; simp [h]; /-> h : ¬r = 0 -/ field_simp
  rw [← (Ra_hi R f g).2, integral_congr_ae (ae_of_all _ fun x => e _ _), lap (by fun_prop) (by fun_prop) (fun _ => norm_nonneg _) (fun x => mul_nonneg (sq_nonneg _) (p x)) (fun t => ?_) (s.1.const_mul (K/√v)), integral_const_mul, s.2, b]
  --> ⊢ 2 / √π * (K / √v * ((q + v / 2) * Numerics.boys 0 (q / v) + (v * 1 - v / 2 * 1 ^ 3) * rexp (-(q / v) * 1 ^ 2) - (((q + v / 2) * ∫ (u : ℝ) in 0..√v * 0 / √(1 + 0 ^ 2 * v), rexp (-(q / v) * u ^ 2)) + (v * (√v * 0 / √(1 + 0 ^ 2 * v)) - v / 2 * (√v * 0 / √(1 + 0 ^ 2 * v)) ^ 3) * rexp (-(q / v) * (√v * 0 / √(1 + 0 ^ 2 * v)) ^ 2)))) = K * rad v q
  · simp [rad, cou]; generalize rexp _ = z; generalize Numerics.boys _ _ = y; field_simp; rw [sq_sqrt hv.le]; /-> z y : ℝ  ⊢ K * ((2 * q + v) * y + v * (2 - 1) * z) = K * ((2 * q + v) * y + v * z) -/ ring
  --> t : ℝ
  --> ⊢ HI (fun x => rexp (-t ^ 2 * ‖(Ln w) x - R‖ ^ 2) * (‖(Ln w) x - R‖ ^ 2 * (f x * g x))) (K / √v * (rexp (-(q / v) * (√v * t / √(1 + t ^ 2 * v)) ^ 2) * (3 / 2 * v * (1 - (√v * t / √(1 + t ^ 2 * v)) ^ 2) + q * (1 - (√v * t / √(1 + t ^ 2 * v)) ^ 2) ^ 2) * (√v / √(1 + t ^ 2 * v) ^ 3)))
  have I := (good_t ((Function.hasTemperateGrowth_norm_sq _).comp (Ln_t w R)) f g).bdd_mul (f := fun x => rexp (-t^2*‖Ln w x-R‖^2)) (c := 1) (Continuous.aestronglyMeasurable (by fun_prop)) (ae_of_all _ fun x => by simp; /-> x : X n  ⊢ 0 ≤ t ^ 2 * ‖(Ln w) x - R‖ ^ 2 -/ positivity)
  --> I : Integrable (fun x => rexp (-t ^ 2 * ‖(Ln w) x - R‖ ^ 2) * (((fun x => ‖x‖ ^ 2) ∘ fun x => (Ln w) x - R) x * (f x * g x))) volume
  refine ⟨I, ?_⟩
  --> ⊢ ∫ (x : X n), … x = K / √v * …
  simp only [U,E]
  --> ⊢ ∫ (x : X n), … = K / √v * (rexp (-(t ^ 2 * q / (1 + t ^ 2 * v))) * (3 / 2 * v * (1 - v * t ^ 2 / (1 + t ^ 2 * v)) + q * (1 - v * t ^ 2 / (1 + t ^ 2 * v)) ^ 2) * (√v / √(1 + t ^ 2 * v) ^ 3))
  have t0 := sq_nonneg t
  --> t0 : 0 ≤ t ^ 2
  generalize t^2 = s at *
  --> s : ℝ;  I : Integrable (fun x => rexp (-s * ‖(Ln w) x - R‖ ^ 2) * …) volume;  t0 : 0 ≤ s
  --> ⊢ ∫ (x : X n), rexp (-s * ‖(Ln w) x - R‖ ^ 2) * (‖(Ln w) x - R‖ ^ 2 * (f x * g x)) = K / √v * (rexp (-(s * q / (1 + s * v))) * (3 / 2 * v * (1 - v * s / (1 + s * v)) + q * (1 - v * s / (1 + s * v)) ^ 2) * (√v / √(1 + s * v) ^ 3))
  refine mom (fun _ => sq_nonneg _) (fun u hu => h u (t0.trans hu)) (HI.cg ⟨I,rfl⟩ fun x => by simp; ring) ?_
  --> ⊢ HasDerivAt (fun u => K * Ph v q u) (-(K / √v * …)) s
  have d1 := ((hasDerivAt_id' s).mul_const v).const_add 1
  --> d1 : HasDerivAt (fun x => 1 + x * v) (1 * v) s
  refine (((((hasDerivAt_id' s).mul_const q).fun_div d1 (by positivity)).fun_neg.exp.fun_div ((d1.sqrt (by positivity)).fun_pow 3) (by positivity)).const_mul K).congr_deriv ?_
  --> ⊢ K * ((rexp (-(s * q / (1 + s * v))) * -((1 * q * (1 + s * v) - s * q * (1 * v)) / (1 + s * v) ^ 2) * √(1 + s * v) ^ 3 - rexp (-(s * q / (1 + s * v))) * (↑3 * √(1 + s * v) ^ (3 - 1) * (1 * v / (2 * √(1 + s * v))))) / (√(1 + s * v) ^ 3) ^ 2) = -…
  rw [show 1-v*s/(1+s*v) = 1/(1+s*v) by field_simp; ring, show 1*q*(1+s*v)-s*q*(1*v) = q by ring]
  --> ⊢ K * ((rexp (-(s * q / (1 + s * v))) * -(q / (1 + s * v) ^ 2) * √(1 + s * v) ^ 3 - …) / (√(1 + s * v) ^ 3) ^ 2) = -(K / √v * (rexp (-(s * q / (1 + s * v))) * (3 / 2 * v * (1 / (1 + s * v)) + q * (1 / (1 + s * v)) ^ 2) * (√v / √(1 + s * v) ^ 3)))
  generalize rexp _ = y
  --> y : ℝ
  --> ⊢ K * ((y * -(q / (1 + s * v) ^ 2) * √(1 + s * v) ^ 3 - y * …) / (√(1 + s * v) ^ 3) ^ 2) = -(K / √v * (y * … * (√v / √(1 + s * v) ^ 3)))
  have a : 0 < √(1+s*v) := by positivity
  have b : √(1+s*v)^2 = 1+s*v := sq_sqrt (by positivity)
  generalize √(1+s*v) = z at a b ⊢
  --> z : ℝ;  a : 0 < z;  b : z ^ 2 = 1 + s * v
  --> ⊢ K * ((y * -(q / (1 + s * v) ^ 2) * z ^ 3 - y * (↑3 * z ^ (3 - 1) * (1 * v / (2 * z)))) / (z ^ 3) ^ 2) = -(K / √v * (… * (√v / z ^ 3)))
  rw [← b]; norm_num; field_simp; /-> ⊢ K * y * (-(q * 2) - z ^ 2 * 3 * v) = -(K * y * (z ^ 2 * 3 * v + q * 2)) -/ ring
lemma CRG {A B : Mat n} (hA : A.PosDef) (hB : B.PosDef) (a b : X n) {w : Fin n → ℝ} {i} (hw : w i = 1) (R) {v q}
    (hv : v = w ⬝ᵥ (A*(A+B)⁻¹*B) *ᵥ w) (hq : q = ‖Ln w (b+mv (B*(A+B)⁻¹) (a-b))-R‖^2) :
    Co w R (G A a) (G B b) = ip (G A a) (G B b)*cou v q ∧ Ra w R (G A a) (G B b) = ip (G A a) (G B b)*rad v q := by
  have P := hA.inv.add hB.inv
  --> P : (A⁻¹ + B⁻¹).PosDef
  have e1 : B⁻¹*(A+B)*A⁻¹ = A⁻¹+B⁻¹ := by simp [mul_add, add_mul, mul_nonsing_inv _ (pdU hA), nonsing_inv_mul _ (pdU hA), nonsing_inv_mul _ (pdU hB), nonsing_inv_nonsing_inv _ (pdU hA), nonsing_inv_nonsing_inv _ (pdU hB), mul_assoc B⁻¹ A, add_comm]
  have e : A*(A+B)⁻¹*B = (A⁻¹+B⁻¹)⁻¹ := by rw [← e1]; /-> ⊢ A * (A + B)⁻¹ * B = (B⁻¹ * (A + B) * A⁻¹)⁻¹ -/ simp [Matrix.mul_inv_rev, mul_nonsing_inv _ (pdU hA), nonsing_inv_mul _ (pdU hA), nonsing_inv_mul _ (pdU hB), nonsing_inv_nonsing_inv _ (pdU hA), nonsing_inv_nonsing_inv _ (pdU hB), mul_assoc B⁻¹ A, mul_assoc]
  rw [e] at hv
  --> hv : v = w ⬝ᵥ (A⁻¹ + B⁻¹)⁻¹ *ᵥ w
  set m := b+mv (B*(A+B)⁻¹) (a-b)
  have z : mv A⁻¹ (m-a) + mv B⁻¹ (m-b) = 0 := by
    have : (A⁻¹+B⁻¹)*B = A⁻¹*(A+B) := by simp [mul_add, add_mul, mul_nonsing_inv _ (pdU hA), nonsing_inv_mul _ (pdU hA), nonsing_inv_mul _ (pdU hB), nonsing_inv_nonsing_inv _ (pdU hA), nonsing_inv_nonsing_inv _ (pdU hB), mul_assoc B⁻¹ A, add_comm]
    have : mv (A⁻¹+B⁻¹) (m-b) = mv A⁻¹ (a-b) := by
      rw [add_sub_cancel_left, mv_mul, ← mul_assoc, this, mul_nonsing_inv_cancel_right _ _ (pdU (hA.add hB))]
    rw [← sub_eq_zero.2 this]; simp only [mv_add, map_sub]; /-> ⊢ (mv A⁻¹) m - (mv A⁻¹) a + ((mv B⁻¹) m - (mv B⁻¹) b) = (mv A⁻¹) m + (mv B⁻¹) m - ((mv A⁻¹) b + (mv B⁻¹) b) - ((mv A⁻¹) a - (mv A⁻¹) b) -/ abel
  clear_value m
  refine CR hw R _ _ (K := nu A*nu B*rexp (-qf A⁻¹ (m-a))*rexp (-qf B⁻¹ (m-b))*ZZ (A⁻¹+B⁻¹)) (fun x => by simp only [G_eq hA, G_eq hB, nu]; /-> x : X n  ⊢ 0 ≤ 1 / (√√π ^ n * √(det A)) ^ 3 * rexp (-qf A⁻¹ (x - a)) * (1 / (√√π ^ n * √(det B)) ^ 3 * rexp (-qf B⁻¹ (x - b))) -/ positivity)
    (hv ▸ P.inv.dotProduct_mulVec_pos (x := w) (by rintro rfl; simp at hw)) (hq ▸ sq_nonneg _) fun s hs => ?_
  --> s : ℝ;  hs : 0 ≤ s
  --> ⊢ HI (fun x => rexp (-s * ‖(Ln w) x - R‖ ^ 2) * ((G A a) x * (G B b) x)) (nu A * nu B * rexp (-qf A⁻¹ (m - a)) * rexp (-qf B⁻¹ (m - b)) * ZZ (A⁻¹ + B⁻¹) * Ph v q s)
  rw [mul_assoc _ (ZZ _), hv, hq]
  --> ⊢ HI … (… * (ZZ (A⁻¹ + B⁻¹) * Ph (w ⬝ᵥ (A⁻¹ + B⁻¹)⁻¹ *ᵥ w) (‖(Ln w) m - R‖ ^ 2) s))
  refine (((marg P w _ hs).tr m).mul _).cg fun x => ?_
  --> x : X n
  --> ⊢ … * (rexp (-s * ‖(Ln w) (x - m) + ((Ln w) m - R)‖ ^ 2) * rexp (-qf (A⁻¹ + B⁻¹) (x - m))) = rexp (-s * ‖(Ln w) x - R‖ ^ 2) * ((G A a) x * (G B b) x)
  have z := congrArg (dot (x-m)) z
  --> z : (dot (x - m)) ((mv A⁻¹) (m - a) + (mv B⁻¹) (m - b)) = (dot (x - m)) 0
  rw [map_add, map_zero, add_eq_zero_iff_eq_neg] at z
  --> z : (dot (x - m)) ((mv A⁻¹) (m - a)) = -(dot (x - m)) ((mv B⁻¹) (m - b))
  rw [G_eq hA, G_eq hB, ← sub_add_sub_cancel x m a, ← sub_add_sub_cancel x m b, qf_sum (pdT hA.inv), qf_sum (pdT hB.inv), z, qf_add, map_sub (Ln w), sub_add_sub_cancel]
  --> ⊢ … * (rexp (-s * ‖(Ln w) x - R‖ ^ 2) * rexp (-(qf A⁻¹ (x - m) + qf B⁻¹ (x - m)))) = rexp (-s * ‖(Ln w) x - R‖ ^ 2) * (nu A * rexp (-(qf A⁻¹ (x - m) + 2 * -(dot (x - m)) ((mv B⁻¹) (m - b)) + qf A⁻¹ (m - a))) * (nu B * rexp (-(qf B⁻¹ (x - m) + 2 * (dot (x - m)) ((mv B⁻¹) (m - b)) + qf B⁻¹ (m - b)))))
  simp only [neg_add, Real.exp_add, mul_neg, neg_neg, Real.exp_neg]; field_simp
lemma act_G {A : Mat n} (h : A.PosDef) (P : Equiv.Perm (Fin n)) (c) : act P⁻¹ (G A c) = G (A.submatrix P P) (c∘P) := by
  ext x
  --> x : X n  ⊢ ((act P⁻¹) (G A c)) x = (G (submatrix A ⇑P ⇑P) (c ∘ ⇑P)) x
  rw [act_eq, G_eq h, G_eq (h.submatrix P.injective), nu, nu, det_submatrix_equiv_self, inv_submatrix_equiv]; congr 3
  --> ⊢ qf A⁻¹ (x ∘ ⇑P⁻¹ - c) = qf (A⁻¹.submatrix ⇑P ⇑P) (x - c ∘ ⇑P)
  simp only [qf, dot_mv]; rw [← Equiv.sum_comp P]; refine sum_congr rfl fun i _ => ?_
  --> i : Fin n;  x✝ : i ∈ univ
  --> ⊢ ∑ j, A⁻¹ (P i) j * ⟪(x ∘ ⇑P⁻¹ - c) (P i), (x ∘ ⇑P⁻¹ - c) j⟫ = ∑ j, A⁻¹.submatrix (⇑P) (⇑P) i j * ⟪(x - c ∘ ⇑P) i, (x - c ∘ ⇑P) j⟫
  rw [← Equiv.sum_comp P]; /-> ⊢ ∑ i_1, A⁻¹ (P i) (P i_1) * ⟪(x ∘ ⇑P⁻¹ - c) (P i), (x ∘ ⇑P⁻¹ - c) (P i_1)⟫ = … -/ simp
end
section
section
open ProbabilityTheory
abbrev ga : Measure Space := stdGaussian Space
lemma ga_dens : ∃ C : ℝ, 0 < C ∧ ∀ F : Space → ℝ, ∫ x, rexp (-(1/2)*‖x‖^2)*F x = C*∫ x, F x ∂ga := by
  have p (x : Space) := (exp_pos (-(1/2)*‖x‖^2)).le
  --> p : ∀ (x : Space), 0 ≤ rexp (-(1 / 2) * ‖x‖ ^ 2)
  set C : ℝ := (π/(1/2))^((Module.finrank ℝ Space:ℝ)/2) with hC
  have C0 : 0 < C := by positivity
  have I : Integrable fun x : Space => rexp (-(1/2)*‖x‖^2) := .of_integral_ne_zero (by rw [GaussianFourier.integral_rexp_neg_mul_sq_norm (by norm_num)]; /-> ⊢ (π / (1 / 2)) ^ (↑(Module.finrank ℝ Space) / 2) ≠ 0 -/ exact C0.ne')
  have := isFiniteMeasure_withDensity_ofReal (I.const_mul C⁻¹).2
  --> this : IsFiniteMeasure (ℙ.withDensity fun x => ENNReal.ofReal (C⁻¹ * rexp (-(1 / 2) * ‖x‖ ^ 2)))
  set μ := volume.withDensity fun x : Space => ENNReal.ofReal (C⁻¹*rexp (-(1/2)*‖x‖^2))
  have e {E : Type} [NormedAddCommGroup E] [NormedSpace ℝ E] (F : Space → E) : ∫ x, F x ∂μ = C⁻¹ • ∫ x, rexp (-(1/2)*‖x‖^2)•F x := by
    rw [integral_withDensity_eq_integral_toReal_smul (by fun_prop) (by simp), ← integral_smul]
    --> ⊢ ∫ (x : Space), (ENNReal.ofReal (C⁻¹ * rexp (-(1 / 2) * ‖x‖ ^ 2))).toReal • F x = ∫ (a : Space), C⁻¹ • rexp (-(1 / 2) * ‖a‖ ^ 2) • F a
    congr 1; ext x; /-> x : Space  ⊢ (ENNReal.ofReal (C⁻¹ * rexp (-(1 / 2) * ‖x‖ ^ 2))).toReal • F x = C⁻¹ • rexp (-(1 / 2) * ‖x‖ ^ 2) • F x -/ rw [ENNReal.toReal_ofReal (by positivity), mul_smul]
  have : μ = ga := Measure.ext_of_charFun (funext fun t => by
    --> t : Space  ⊢ charFun μ t = charFun ga t
    have g := GaussianFourier.integral_cexp_neg_mul_sq_norm_add (b := 1/2) (by norm_num) Complex.I t
    --> g : ∫ (v : Space), Complex.exp (-(1 / 2) * ↑‖v‖ ^ 2 + Complex.I * ↑⟪t, v⟫) = (↑π / (1 / 2)) ^ (↑(Module.finrank ℝ Space) / 2) * Complex.exp (Complex.I ^ 2 * ↑‖t‖ ^ 2 / (4 * (1 / 2)))
    rw [charFun_stdGaussian, charFun_apply, e, inv_smul_eq_iff₀ C0.ne']
    --> ⊢ ∫ (x : Space), rexp (-(1 / 2) * ‖x‖ ^ 2) • Complex.exp (↑⟪x, t⟫ * Complex.I) = C • Complex.exp (-↑‖t‖ ^ 2 / 2)
    refine Eq.trans ?_ (g.trans ?_)
    --> ⊢ … = ∫ (v : Space), Complex.exp (-(1 / 2) * ↑‖v‖ ^ 2 + Complex.I * ↑⟪t, v⟫)
    · congr 1; ext x; rw [Complex.real_smul, Complex.exp_add, real_inner_comm]; push_cast; /-> x : Space  ⊢ Complex.exp (-(1 / 2) * ↑‖x‖ ^ 2) * Complex.exp (↑⟪t, x⟫ * Complex.I) = Complex.exp (-(1 / 2) * ↑‖x‖ ^ 2) * Complex.exp (Complex.I * ↑⟪t, x⟫) -/ ring_nf
    --> ⊢ (↑π / (1 / 2)) ^ (↑(Module.finrank ℝ Space) / 2) * Complex.exp (Complex.I ^ 2 * ↑‖t‖ ^ 2 / (4 * (1 / 2))) = C • Complex.exp (-↑‖t‖ ^ 2 / 2)
    · rw [Complex.real_smul, hC, Complex.ofReal_cpow (by positivity), Complex.I_sq]; push_cast; congr 2; /-> ⊢ -1 * ↑‖t‖ ^ 2 / (4 * (1 / 2)) = -↑‖t‖ ^ 2 / 2 -/ ring)
  exact ⟨C, C0, fun F => by rw [← this, e]; /-> F : Space → ℝ  ⊢ ∫ (x : Space), rexp (-(1 / 2) * ‖x‖ ^ 2) * F x = C * C⁻¹ • ∫ (x : Space), rexp (-(1 / 2) * ‖x‖ ^ 2) • F x -/ simp [C0.ne']⟩
lemma pisier {u : Space → ℝ} {d : Space → Space →L[ℝ] ℝ} (hd : ∀ x, HasFDerivAt u (d x) x) (cd : Continuous d) {A B} (hA : ∀ x, ‖u x‖ ≤ A) (hB : ∀ x, ‖d x‖ ≤ B) :
    ∫ x, u x^2 ∂ga ≤ (∫ x, u x ∂ga)^2 + π^2/8*∫ x, ‖d x‖^2 ∂ga := by
  have cu : Continuous u := continuous_iff_continuousAt.2 fun x => (hd x).continuousAt
  have u2 : MemLp u 2 ga := .of_bound cu.aestronglyMeasurable A (ae_of_all _ hA)
  have u1 := u2.integrable (by norm_num)
  --> u1 : Integrable u ga
  have d2 := (MemLp.of_bound (p := 2) (μ := ga) cd.aestronglyMeasurable B (ae_of_all _ hB)).norm.integrable_sq
  --> d2 : Integrable (fun x => ‖d x‖ ^ 2) ga
  have v (L : Space →L[ℝ] ℝ) : ∫ y, L y^2 ∂ga = ‖L‖^2 := by
    rw [← variance_dual_stdGaussian, variance_of_integral_eq_zero L.continuous.aemeasurable (integral_strongDual_stdGaussian L)]
  set F : Space × Space → ℝ := fun z => d z.1 z.2^2
  have cF : Continuous F := by fun_prop
  have iF : Integrable F (ga.prod ga) := (integrable_prod_iff cF.aestronglyMeasurable).2 ⟨ae_of_all _ fun x => (IsGaussian.memLp_dual ga (d x) 2 (by simp)).integrable_sq, by simpa [F, v] using d2⟩
  have mp (t : ℝ) : MeasurePreserving (ContinuousLinearMap.rotation t) (ga.prod ga) (ga.prod ga) := ⟨by fun_prop, IsGaussian.map_rotation_eq_self (by simp) t⟩
  set H : ℝ → Space × Space → ℝ := fun t z => F (ContinuousLinearMap.rotation t z)
  have eH (t) : ∫ z, H t z ∂ga.prod ga = ∫ x, ‖d x‖^2 ∂ga := by
    rw [← integral_map (mp t).aemeasurable cF.aestronglyMeasurable, (mp t).map_eq, integral_prod _ iF]; /-> ⊢ ∫ (x : Space), ∫ (y : Space), F (x, y) ∂ga ∂ga = ∫ (x : Space), ‖d x‖ ^ 2 ∂ga -/ simp only [F,v]
  have iH : Integrable (Function.uncurry H) ((volume.restrict (Set.Ioc 0 (π/2))).prod (ga.prod ga)) := by
    refine (integrable_prod_iff (Continuous.aestronglyMeasurable (by unfold Function.uncurry; simp only [H, ContinuousLinearMap.rotation_apply]; fun_prop))).2 ⟨ae_of_all _ fun t => (mp t).integrable_comp_of_integrable iF, ?_⟩
    --> ⊢ Integrable (fun x => ∫ (y : Space × Space), ‖Function.uncurry H (x, y)‖ ∂ga.prod ga) (ℙ.restrict (Set.Ioc 0 (π / 2)))
    have this (t z) : ‖H t z‖ = H t z := norm_of_nonneg (sq_nonneg _)
    simp only [Function.uncurry, this, eH]; /-> ⊢ Integrable (fun x => ∫ (x : Space), ‖d x‖ ^ 2 ∂ga) (ℙ.restrict (Set.Ioc 0 (π / 2))) -/ exact integrable_const _
  have := integral_mono (((u2.integrable_sq.comp_fst ga).fun_add (u2.integrable_sq.comp_snd ga)).sub' ((u1.mul_prod u1).const_mul 2)) (iH.integral_prod_right.const_mul (π/2)) (fun z => by
    --> z : Space × Space
    --> ⊢ u z.1 ^ 2 + u z.2 ^ 2 - 2 * (u z.1 * u z.2) ≤ π / 2 * ∫ (x : ℝ) in Set.Ioc 0 (π / 2), Function.uncurry H (x, z)
    obtain ⟨c,hc⟩ : ∃ c, u z.2 = u z.1+c*(π/2) := ⟨(u z.2-u z.1)/(π/2), by field_simp; /-> ⊢ u z.2 = u z.1 + (u z.2 - u z.1) -/ ring⟩
    have D (t : ℝ) := (((hd _).comp_hasDerivAt t (((hasDerivAt_cos t).smul_const z.1).fun_add ((hasDerivAt_sin t).smul_const z.2))).const_mul (2*c)).fun_sub ((hasDerivAt_id' t).const_mul (c^2))
    --> D : ∀ (t : ℝ), HasDerivAt (fun i => 2 * c * (u ∘ fun i => cos i • z.1 + sin i • z.2) i - c ^ 2 * i) (2 * c * (d (cos t • z.1 + sin t • z.2)) (-sin t • z.1 + cos t • z.2) - c ^ 2 * 1) t
    have := intervalIntegral.sub_le_integral_of_hasDeriv_right_of_le (φ := fun t => H t z) pi_div_two_pos.le (fun t _ => (D t).continuousAt.continuousWithinAt) (fun t _ => (D t).hasDerivWithinAt)
      (Continuous.integrableOn_Icc (by simp only [H, ContinuousLinearMap.rotation_apply]; fun_prop)) (fun t _ => by
        --> t : ℝ;  x✝ : t ∈ Set.Ioo 0 (π / 2)
        --> ⊢ 2 * c * (d (cos t • z.1 + sin t • z.2)) (-sin t • z.1 + cos t • z.2) - c ^ 2 * 1 ≤ H t z
        simp only [H,F,ContinuousLinearMap.rotation_apply]; generalize d _ _ = y; /-> y : ℝ  ⊢ 2 * c * y - c ^ 2 * 1 ≤ y ^ 2 -/ nlinarith [sq_nonneg (y-c)])
    --> this : 2 * c * (u ∘ fun i => cos i • z.1 + sin i • z.2) (π / 2) - c ^ 2 * (π / 2) - (2 * c * (u ∘ fun i => cos i • z.1 + sin i • z.2) 0 - c ^ 2 * 0) ≤ ∫ (y : ℝ) in 0..π / 2, H y z
    rw [intervalIntegral.integral_of_le pi_div_two_pos.le] at this
    --> this : … ≤ ∫ (x : ℝ) in Set.Ioc 0 (π / 2), H x z ∂ℙ
    refine le_trans ?_ (mul_le_mul_of_nonneg_left this pi_div_two_pos.le)
    --> ⊢ … ≤ π / 2 * (2 * c * (u ∘ fun i => cos i • z.1 + sin i • z.2) (π / 2) - c ^ 2 * (π / 2) - (2 * c * (u ∘ fun i => cos i • z.1 + sin i • z.2) 0 - c ^ 2 * 0))
    simp [hc]; /-> ⊢ u z.1 ^ 2 + (u z.1 + c * (π / 2)) ^ 2 ≤ π / 2 * (2 * c * (u z.1 + c * (π / 2)) - c ^ 2 * (π / 2) - 2 * c * u z.1) + 2 * (u z.1 * (u z.1 + c * (π / 2))) -/ nlinarith)
  --> this : ∫ (x : Space × Space), u x.1 ^ 2 + u x.2 ^ 2 - 2 * (u x.1 * u x.2) ∂ga.prod ga ≤ ∫ (x : Space × Space), π / 2 * ∫ (x_1 : ℝ) in Set.Ioc 0 (π / 2), Function.uncurry H (x_1, x) ∂ga.prod ga
  rw [integral_sub ((u2.integrable_sq.comp_fst ga).fun_add (u2.integrable_sq.comp_snd ga)) ((u1.mul_prod u1).const_mul 2), integral_add (u2.integrable_sq.comp_fst ga) (u2.integrable_sq.comp_snd ga), integral_const_mul, integral_const_mul, integral_prod_mul, integral_fun_fst (fun x => u x^2), integral_fun_snd (fun x => u x^2)] at this
  --> this : ga.real Set.univ • ∫ (x : Space), u x ^ 2 ∂ga + ga.real Set.univ • ∫ (y : Space), u y ^ 2 ∂ga - 2 * ((∫ (x : Space), u x ∂ga) * ∫ (y : Space), u y ∂ga) ≤ π / 2 * ∫ (a : Space × Space), ∫ (x : ℝ) in Set.Ioc 0 (π / 2), Function.uncurry H (x, a) ∂ga.prod ga
  simp only [Function.uncurry] at this
  --> this : … + ga.real Set.univ • ∫ (x : Space), u x ^ 2 ∂ga - 2 * ((∫ (x : Space), u x ∂ga) * ∫ (x : Space), u x ∂ga) ≤ π / 2 * ∫ (a : Space × Space), ∫ (x : ℝ) in Set.Ioc 0 (π / 2), H x a ∂ga.prod ga
  rw [← integral_integral_swap iH] at this
  --> this : … ≤ π / 2 * ∫ (x : ℝ) in Set.Ioc 0 (π / 2), ∫ (y : Space × Space), H x y ∂ga.prod ga
  simp [eH, pi_div_two_pos.le] at this
  --> this : ∫ (x : Space), u x ^ 2 ∂ga + ∫ (x : Space), u x ^ 2 ∂ga ≤ π / 2 * (π / 2 * ∫ (x : Space), ‖d x‖ ^ 2 ∂ga) + …
  linarith
end
def e1 : Space ≃L[ℝ] X 1 := (ContinuousLinearEquiv.funUnique (Fin 1) ℝ Space).symm
@[simp] lemma e1_eq (y i) : e1 y i = y := rfl
lemma e1_int (F : X 1 → ℝ) : ∫ y, F (e1 y) = ∫ x, F x := (volume_preserving_funUnique (Fin 1) Space).symm.integral_comp' F
def G1 (s : ℝ) (c : Space) : S 1 := G (diagonal fun _ => s) (e1 c)
lemma pd1 {s : ℝ} (h : 0 < s) : (diagonal fun _ => s : Mat 1).PosDef := .diagonal fun _ => h
lemma dinv {d : Fin n → ℝ} (h : ∀ i, 0 < d i) : (diagonal d)⁻¹ = diagonal fun i => (d i)⁻¹ := inv_eq_right_inv (by simp [(h _).ne'])
lemma qf_diag (d : Fin n → ℝ) (x) : qf (diagonal d) x = ∑ i, d i*‖x i‖^2 := by simp [qf, dot_mv, diagonal_apply]
def gw (s : ℝ) (c y : Space) := rexp (-(‖y-c‖^2/s))
lemma G1_eq {s} (h : 0 < s) (c x) : G1 s c x = gw s c (x 0)/(√√π*√s)^3 := by
  rw [G1, G_eq (pd1 h), dinv fun _ => h, qf_diag]; /-> ⊢ nu (diagonal fun x => s) * rexp (-∑ i, s⁻¹ * ‖(x - e1 c) i‖ ^ 2) = gw s c (x 0) / (√√π * √s) ^ 3 -/ simp [nu, gw, div_eq_inv_mul]
def gq (f : S n) (i : Fin n) (x : X n) := 1/2*∑ a, D (ek i a) f x*D (ek i a) f x
lemma gq_hi (f : S n) (i) : HI (gq f i) (ki i f f) := by rw [ki_eq]; /-> ⊢ HI (gq f i) (1 / 2 * ∑ a, (ip ((D (ek i a)) f)) ((D (ek i a)) f)) -/ exact (HI.sum _ fun a _ => ip_hi _ _).mul _
lemma gq_pos (f : S n) (i x) : 0 ≤ gq f i x := mul_nonneg (by norm_num) (sum_nonneg fun _ _ => mul_self_nonneg _)
lemma poinc {s} (h : 0 < s) (c) (f : S 1) : ∃ a ≤ √s^3*ip f (G1 s c)^2, HI (fun x => gw s c (x 0)*(f x*f x - π^2/8*s*gq f 0 x)) a := by
  have I {F : X 1 → ℝ} (i : Integrable F) : Integrable fun x => gw s c (x 0)*F x := i.bdd_mul (c := 1) (Continuous.aestronglyMeasurable (by unfold gw; fun_prop)) (ae_of_all _ fun x => by simp [gw]; /-> F : X 1 → ℝ;  i : Integrable F volume;  x : X 1  ⊢ 0 ≤ ‖x 0 - c‖ ^ 2 / s -/ positivity)
  refine ⟨_, ?_, I ((ip_hi f f).sub ((gq_hi f 0).mul _)).1, rfl⟩
  --> ⊢ ∫ (x : X 1), (fun x => gw s c (x 0) * (f x * f x - π ^ 2 / 8 * s * gq f 0 x)) x ≤ √s ^ 3 * (ip f) (G1 s c) ^ 2
  obtain ⟨r,r0,hr⟩ : ∃ r, 0 < r ∧ s = 2*r^2 := ⟨√(s/2), by positivity, by rw [sq_sqrt (by positivity)]; /-> ⊢ s = 2 * (s / 2) -/ ring⟩
  obtain ⟨C,C0,hC⟩ : ∃ C : ℝ, 0 < C ∧ ∀ F : X 1 → ℝ, ∫ x, gw s c (x 0)*F x = C*∫ y, F (e1 (r•y+c)) ∂ga := by
    obtain ⟨C,C0,hC⟩ := ga_dens
    --> C : ℝ;  C0 : 0 < C
    --> hC : ∀ (F : Space → ℝ), ∫ (x : Space), rexp (-(1 / 2) * ‖x‖ ^ 2) * F x = C * ∫ (x : Space), F x ∂ga
    refine ⟨r^3*C, by positivity, fun F => ?_⟩
    --> F : X 1 → ℝ  ⊢ ∫ (x : X 1), gw s c (x 0) * F x = r ^ 3 * C * ∫ (y : Space), F (e1 (r • y + c)) ∂ga
    have this (y) : rexp (-(1/2)*‖y‖^2) = gw s c (r•y+c) := by simp [gw, norm_smul, mul_pow, hr]; /-> ⊢ 2⁻¹ * ‖y‖ ^ 2 = r ^ 2 * ‖y‖ ^ 2 / (2 * r ^ 2) -/ field_simp
    rw [mul_assoc, ← hC]; simp only [this]
    --> ⊢ ∫ (x : X 1), gw s c (x 0) * F x = r ^ 3 * ∫ (x : Space), gw s c (r • x + c) * F (e1 (r • x + c))
    rw [Measure.integral_comp_smul volume (fun y => gw s c (y+c)*F (e1 (y+c))), integral_add_right_eq_self (fun y => gw s c y*F (e1 y)), ← e1_int]
    --> ⊢ ∫ (y : Space), gw s c (e1 y 0) * F (e1 y) = r ^ 3 * |(r ^ Module.finrank ℝ Space)⁻¹| • ∫ (x : Space), gw s c x * F (e1 x) ∂volume
    simp [abs_of_pos r0, r0.ne']
  have eC : C = (√√π^2*√s)^3 := by
    have a := hC fun _ => 1
    --> a : ∫ (x : X 1), gw s c (x 0) * 1 = C * ∫ (y : Space), 1 ∂ga
    have b := ((master0 (pd1 (inv_pos.2 h))).tr (e1 c)).2
    --> b : ∫ (x : X 1), (fun x => rexp (-qf (diagonal fun x => s⁻¹) (x - e1 c))) x = ZZ (diagonal fun x => s⁻¹)
    simp only [qf_diag] at b
    --> b : ∫ (x : X 1), rexp (-∑ i, s⁻¹ * ‖(x - e1 c) i‖ ^ 2) = ZZ (diagonal fun x => s⁻¹)
    rw [sq_sqrt (sqrt_nonneg _)]
    --> ⊢ C = (√π * √s) ^ 3
    simp [gw, div_eq_inv_mul] at a; simp [ZZ] at b; /-> a : ∫ (x : X 1), rexp (-(s⁻¹ * ‖x 0 - c‖ ^ 2)) = C;  b : ∫ (x : X 1), rexp (-(s⁻¹ * ‖x 0 - c‖ ^ 2)) = (√π * √s) ^ 3 -/ exact a.symm.trans b
  let g := SchwartzMap.fderivCLM ℝ (X 1) ℝ f
  have P := pisier (u := fun y => f (e1 (r•y+c))) (d := fun y => (g (e1 (r•y+c))).comp (e1.toContinuousLinearMap.comp (r • .id ℝ Space)))
    (fun y => f.differentiableAt.hasFDerivAt.comp y (e1.hasFDerivAt.comp y ((r • ContinuousLinearMap.id ℝ Space).hasFDerivAt.add_const c))) (by fun_prop) (fun y => f.norm_le_seminorm ℝ _)
    (fun y => (ContinuousLinearMap.opNorm_comp_le _ _).trans (mul_le_mul_of_nonneg_right (g.norm_le_seminorm ℝ _) (norm_nonneg _)))
  --> P : ∫ (x : Space), f (e1 (r • x + c)) ^ 2 ∂ga ≤ (∫ (x : Space), f (e1 (r • x + c)) ∂ga) ^ 2 + π ^ 2 / 8 * ∫ (x : Space), ‖g (e1 (r • x + c)) ∘SL ↑e1 ∘SL (r • ContinuousLinearMap.id ℝ Space)‖ ^ 2 ∂ga
  have N (x) : ‖(g x).comp (e1.toContinuousLinearMap.comp (r • .id ℝ Space))‖^2 = s*gq f 0 x := by
    have this (a) : e1 (EuclideanSpace.single a 1) = ek 0 a := by funext i; /-> i : Fin 1  ⊢ e1 (EuclideanSpace.single a 1) i = ek 0 a i -/ simp [ek, Subsingleton.elim i 0]
    rw [(EuclideanSpace.basisFun (Fin 3) ℝ).norm_dual]
    --> ⊢ ∑ i, (g x ∘SL …) ((EuclideanSpace.basisFun (Fin 3) ℝ) i) ^ 2 = s * gq f 0 x
    simp [gq, Fin.sum_univ_three, D_eq, g, hr, this]; /-> ⊢ (r * (fderiv ℝ (⇑f) x) (ek 0 0)) ^ 2 + (r * (fderiv ℝ (⇑f) x) (ek 0 1)) ^ 2 + (r * (fderiv ℝ (⇑f) x) (ek 0 2)) ^ 2 = 2 * r ^ 2 * (2⁻¹ * ((fderiv ℝ (⇑f) x) (ek 0 0) * (fderiv ℝ (⇑f) x) (ek 0 0) + (fderiv ℝ (⇑f) x) (ek 0 1) * (fderiv ℝ (⇑f) x) (ek 0 1) + (fderiv ℝ (⇑f) x) (ek 0 2) * (fderiv ℝ (⇑f) x) (ek 0 2))) -/ ring
  simp only [N, integral_const_mul] at P
  --> P : … ≤ … + π ^ 2 / 8 * (s * ∫ (a : Space), gq f 0 (e1 (r • a + c)) ∂ga)
  simp only [mul_sub, mul_left_comm _ (π^2/8*s)]
  --> ⊢ ∫ (x : X 1), gw s c (x 0) * (f x * f x) - π ^ 2 / 8 * s * (gw s c (x 0) * gq f 0 x) ≤ √s ^ 3 * (ip f) (G1 s c) ^ 2
  rw [integral_sub (I (ip_hi f f).1) ((I (gq_hi f 0).1).const_mul _), integral_const_mul, ip_symm, ← (ip_hi _ _).2]
  --> ⊢ (∫ (a : X 1), gw s c (a 0) * (f a * f a)) - π ^ 2 / 8 * s * ∫ (a : X 1), gw s c (a 0) * gq f 0 a ≤ √s ^ 3 * (∫ (x : X 1), (fun x => (G1 s c) x * f x) x) ^ 2
  simp only [G1_eq h, div_mul_eq_mul_div _ _ (f _), integral_div, hC, ← sq]
  --> ⊢ C * ∫ (y : Space), f (e1 (r • y + c)) ^ 2 ∂ga - π ^ 2 / 8 * s * (C * ∫ (y : Space), gq f 0 (e1 (r • y + c)) ∂ga) ≤ √s ^ 3 * ((C * ∫ (y : Space), f (e1 (r • y + c)) ∂ga) / (√√π * √s) ^ 3) ^ 2
  have this (z : ℝ) : √s^3*(C*z/(√√π*√s)^3)^2 = C*z^2 := by rw [eC]; /-> ⊢ √s ^ 3 * ((√√π ^ 2 * √s) ^ 3 * z / (√√π * √s) ^ 3) ^ 2 = (√√π ^ 2 * √s) ^ 3 * z ^ 2 -/ field_simp
  rw [this]; /-> ⊢ … ≤ C * (∫ (y : Space), f (e1 (r • y + c)) ∂ga) ^ 2 -/ nlinarith [mul_le_mul_of_nonneg_left P C0.le]
def uw (i : Fin n) : Fin n → ℝ := Pi.single i 1
lemma uw_one (i : Fin n) : uw i i = 1 := by simp [uw]
@[simp] lemma Ln_uw (i : Fin n) (x) : Ln (uw i) x = x i := by simp [Ln_eq, uw, Pi.single_apply]
def RA := zv (-0.933)
def RB := zv 1.867
def cap (r : ℝ) := 1/max r 0.004
lemma cap_le {r : ℝ} (h : 0 ≤ r) : 1/r ≤ cap r + 0.001*(r^2)⁻¹ := by
  unfold cap
  --> ⊢ 1 / r ≤ 1 / max r 4e-3 + 1e-3 * (r ^ 2)⁻¹
  rcases le_total r 0.004 with l|l
  --> l : r ≤ 4e-3
  · rw [max_eq_right l, ← inv_pow, one_div]; /-> ⊢ r⁻¹ ≤ 1 / 4e-3 + 1e-3 * r⁻¹ ^ 2 -/ nlinarith [sq_nonneg (r⁻¹-500)]
  --> l : 4e-3 ≤ r
  · rw [max_eq_left l]; /-> ⊢ 1 / r ≤ 1 / r + 1e-3 * (r ^ 2)⁻¹ -/ exact le_add_of_nonneg_right (by positivity)
lemma kin1 (f g : S 1) : kin f g = ki 0 f g := by simp [kin_eq]
lemma rough (J : ℕ) (s w : ℕ → ℝ) (c : ℕ → Space) (th c0 : ℝ) (hs : ∀ j < J, 0 < s j ∧ 0 ≤ w j)
    (H : ∀ y, 4*cap ‖y-RA‖+2*cap ‖y-RB‖ ≤ c0+∑ j ∈ range J, w j*gw (s j) (c j) y ∧ ∑ j ∈ range J, π^2/8*s j*w j*gw (s j) (c j) y ≤ th) (f : S 1) :
    4*Co (uw 0) RA f f+2*Co (uw 0) RB f f ≤ (th+0.048)*kin f f + c0*ip f f + ∑ j ∈ range J, w j*√(s j)^3*ip f (G1 (s j) (c j))^2 := by
  choose! a a1 a2 using fun j (h : j ∈ range J) => poinc (hs j (by simpa using h)).1 (c j) f
  --> a : ℕ → ℝ;  a1 : ∀ j ∈ range J, a j ≤ √(s j) ^ 3 * (ip f) (G1 (s j) (c j)) ^ 2
  --> a2 : ∀ j ∈ range J, HI (fun x => gw (s j) (c j) (x 0) * (f x * f x - π ^ 2 / 8 * s j * gq f 0 x)) (a j)
  obtain ⟨p,p1,p2⟩ := hardy (uw_one 0) RA f
  --> p : ℝ;  p1 : p ≤ 8 * ((ki 0) f) f;  p2 : HI (fun x => (‖(Ln (uw 0)) x - RA‖ ^ 2)⁻¹ * (f x * f x)) p
  obtain ⟨q,q1,q2⟩ := hardy (uw_one 0) RB f
  --> q : ℝ;  q1 : q ≤ 8 * ((ki 0) f) f;  q2 : HI (fun x => (‖(Ln (uw 0)) x - RB‖ ^ 2)⁻¹ * (f x * f x)) q
  have := (((Co_hi (uw_one 0) RA f f).mul 4).add ((Co_hi (uw_one 0) RB f f).mul 2)).le (((((p2.mul 0.004).add (q2.mul 0.002)).add ((gq_hi f 0).mul th)).add ((ip_hi f f).mul c0)).add (HI.sum _ fun j h => (a2 j h).mul (w j))) (fun x => by
    --> x : X 1
    --> ⊢ 4 * (1 / ‖(Ln (uw 0)) x - RA‖ * (f x * f x)) + 2 * (1 / ‖(Ln (uw 0)) x - RB‖ * (f x * f x)) ≤ 4e-3 * ((‖(Ln (uw 0)) x - RA‖ ^ 2)⁻¹ * (f x * f x)) + 2e-3 * ((‖(Ln (uw 0)) x - RB‖ ^ 2)⁻¹ * (f x * f x)) + th * gq f 0 x + c0 * (f x * f x) + ∑ i ∈ range J, w i * (gw (s i) (c i) (x 0) * (f x * f x - π ^ 2 / 8 * s i * gq f 0 x))
    have z := mul_self_nonneg (f x)
    --> z : 0 ≤ f x * f x
    simp only [Ln_uw, show ∀ w g a b c : ℝ, w*(g*(a-b*c)) = w*g*a-b*w*g*c by intros; ring, sum_sub_distrib, ← sum_mul]
    --> ⊢ 4 * (1 / ‖x 0 - RA‖ * (f x * f x)) + 2 * (1 / ‖x 0 - RB‖ * (f x * f x)) ≤ 4e-3 * ((‖x 0 - RA‖ ^ 2)⁻¹ * (f x * f x)) + 2e-3 * ((‖x 0 - RB‖ ^ 2)⁻¹ * (f x * f x)) + th * gq f 0 x + c0 * (f x * f x) + ((∑ i ∈ range J, w i * gw (s i) (c i) (x 0)) * (f x * f x) - (∑ i ∈ range J, π ^ 2 / 8 * s i * w i * gw (s i) (c i) (x 0)) * gq f 0 x)
    linear_combination mul_le_mul_of_nonneg_right (H (x 0)).1 z + mul_le_mul_of_nonneg_right (H (x 0)).2 (gq_pos f 0 x) + 4*mul_le_mul_of_nonneg_right (cap_le (norm_nonneg (x 0-RA))) z + 2*mul_le_mul_of_nonneg_right (cap_le (norm_nonneg (x 0-RB))) z)
  --> this : 4 * ((Co (uw 0) RA) f) f + 2 * ((Co (uw 0) RB) f) f ≤ 4e-3 * p + 2e-3 * q + th * ((ki 0) f) f + c0 * (ip f) f + ∑ i ∈ range J, w i * a i
  have l := sum_le_sum fun j h => mul_le_mul_of_nonneg_left (a1 j h) (hs j (by simpa using h)).2
  --> l : ∑ i ∈ range J, w i * a i ≤ ∑ i ∈ range J, w i * (√(s i) ^ 3 * (ip f) (G1 (s i) (c i)) ^ 2)
  simp only [mul_assoc, kin1] at l ⊢; /-> ⊢ … ≤ (th + 48e-3) * ((ki 0) f) f + c0 * (ip f) f + ∑ x ∈ range J, w x * (√(s x) ^ 3 * (ip f) (G1 (s x) (c x)) ^ 2) -/ linarith
end
section
abbrev Sp (m k n : ℕ) := Fin m ⊕ Fin k ≃ Fin n
section
variable (e : Sp m k n)
def jn (y : X m) (z : X k) : X n := fun i => Sum.elim y z (e.symm i)
def lf (x : X n) : X m := fun i => x (e (.inl i))
def rt (x : X n) : X k := fun i => x (e (.inr i))
@[simp] lemma jn_l (y z i) : jn e y z (e (.inl i)) = y i := by simp [jn]
@[simp] lemma jn_r (y z i) : jn e y z (e (.inr i)) = z i := by simp [jn]
@[simp] lemma lf_jn (y z) : lf e (jn e y z) = y := by funext i; /-> i : Fin m  ⊢ lf e (jn e y z) i = y i -/ simp [lf]
@[simp] lemma rt_jn (y z) : rt e (jn e y z) = z := by funext i; /-> i : Fin k  ⊢ rt e (jn e y z) i = z i -/ simp [rt]
lemma sp_ext {x y : X n} (a : ∀ i, x (e (.inl i)) = y (e (.inl i))) (b : ∀ i, x (e (.inr i)) = y (e (.inr i))) : x = y := by
  funext i; obtain ⟨i|i,rfl⟩ := e.surjective i; /-> i : Fin m  ⊢ x (e (Sum.inl i)) = y (e (Sum.inl i)) -/ exacts [a i, b i]
@[simp] lemma jn_lr (x) : jn e (lf e x) (rt e x) = x := sp_ext e (by simp [lf]) (by simp [rt])
def jL : (X m × X k) ≃L[ℝ] X n := LinearEquiv.toContinuousLinearEquiv (LinearEquiv.symm
  { toFun := fun x => (lf e x, rt e x), invFun := fun p => jn e p.1 p.2, map_add' := fun _ _ => rfl, map_smul' := fun _ _ => rfl, left_inv := fun _ => by simp, right_inv := fun _ => by simp })
lemma jn_mp : MeasurePreserving (jL e) (volume.prod volume) volume := by
  have := (volume_measurePreserving_piCongrLeft (fun _ => Space) e).comp (volume_measurePreserving_sumPiEquivProdPi_symm (fun _ : Fin m ⊕ Fin k => Space))
  --> this : MeasurePreserving (⇑(MeasurableEquiv.piCongrLeft (fun x => Space) e) ∘ ⇑(MeasurableEquiv.sumPiEquivProdPi fun x => Space).symm) volume volume
  have h : ⇑(jL e) = MeasurableEquiv.piCongrLeft (fun _ => Space) e ∘ (MeasurableEquiv.sumPiEquivProdPi fun _ : Fin m ⊕ Fin k => Space).symm := by
    funext p; change jn e _ _ = _; /-> p : X m × X k  ⊢ jn e p.1 p.2 = (… ∘ …) p -/ apply sp_ext e <;> intro i <;> simp [MeasurableEquiv.piCongrLeft_apply_apply] <;> rfl
  --> h : ⇑(jL e) = ⇑(MeasurableEquiv.piCongrLeft (fun x => Space) e) ∘ ⇑(MeasurableEquiv.sumPiEquivProdPi fun x => Space).symm
  rw [h]; /-> ⊢ MeasurePreserving (⇑(MeasurableEquiv.piCongrLeft (fun x => Space) e) ∘ ⇑(MeasurableEquiv.sumPiEquivProdPi fun x => Space).symm) (volume.prod volume) volume -/ exact this
lemma jn_int (F : X n → ℝ) : ∫ p, F (jn e p.1 p.2) ∂(volume.prod volume) = ∫ x, F x := (jn_mp e).integral_comp (jL e).toHomeomorph.measurableEmbedding F
lemma jn_mul (f : X m → ℝ) (g : X k → ℝ) : ∫ x, f (lf e x)*g (rt e x) = (∫ y, f y)*∫ z, g z := by rw [← jn_int e]; /-> ⊢ ∫ (p : X m × X k), f (lf e (jn e p.1 p.2)) * g (rt e (jn e p.1 p.2)) ∂volume.prod volume = … -/ simp [integral_prod_mul]
lemma HI.fub {F : X n → ℝ} {a} (h : HI F a) {g : X k → ℝ} (l : ∀ z, HI (fun y => F (jn e y z)) (g z)) : HI g a := by
  have i : Integrable (fun p => F (jn e p.1 p.2)) (volume.prod volume) := (jn_mp e).integrable_comp_of_integrable h.1
  exact HI.cg ⟨i.integral_prod_right, by rw [← h.2, ← jn_int e, integral_prod_symm _ i]⟩ fun z => (l z).2
def sl (z : X k) : S n →ₗ[ℝ] S m := (SchwartzMap.compCLM ℝ (g := fun y => jn e y z) (by
    --> ⊢ Function.HasTemperateGrowth fun y => jn e y z
    have := (jL e).hasTemperateGrowth.comp ((ContinuousLinearMap.inl ℝ (X m) (X k)).hasTemperateGrowth.add (.const (0,z)))
    --> this : Function.HasTemperateGrowth (⇑(jL e) ∘ (⇑(ContinuousLinearMap.inl ℝ (X m) (X k)) + fun x => (0, z)))
    simp [Function.comp_def] at this; /-> this : Function.HasTemperateGrowth fun x => (jL e) (x, z) -/ exact this)
  ⟨1,1,fun y => (pi_norm_le_iff_of_nonneg (by positivity)).2 fun i => by have := norm_le_pi_norm (jn e y z) (e (.inl i)); simp at this ⊢; linarith⟩).toLinearMap
lemma sl_eq (z f y) : sl e z f y = f (jn e y z) := rfl
lemma jn_add (y z i v) : jn e (y+Pi.single i v) z = jn e y z+Pi.single (e (.inl i)) v := by apply sp_ext e <;> simp [Pi.single_apply]
lemma sl_D (z f i a) : D (ek i a) (sl e z f) = sl e z (D (ek (e (.inl i)) a) f) := by ext y; /-> y : X m  ⊢ ((D (ek i a)) ((sl e z) f)) y = ((sl e z) ((D (ek (e (Sum.inl i)) a)) f)) y -/ simp only [sl_eq, D_line, ek, ← Pi.single_smul', jn_add]
lemma sl_sh (z f i) : sh (sv i) (sl e z f) = sl e z (sh (sv (e (.inl i))) f) := by ext y; /-> y : X m  ⊢ ((sh (sv i)) ((sl e z) f)) y = ((sl e z) ((sh (sv (e (Sum.inl i)))) f)) y -/ simp only [sl_eq, sh_eq, sv, jn_add]
def Lift (B : BF m) (C : BF n) := ∀ f g, HI (fun z => B (sl e z f) (sl e z g)) (C f g)
lemma l_ip : Lift e ip ip := fun f g => (ip_hi f g).fub e fun z => ip_hi (sl e z f) (sl e z g)
lemma l_ki (i) : Lift e (ki i) (ki (e (.inl i))) := fun f g => by simp only [ki_eq, sl_D]; /-> ⊢ HI (fun z => 1 / 2 * ∑ x, (ip ((sl e z) ((D (ek (e (Sum.inl i)) x)) f))) ((sl e z) ((D (ek (e (Sum.inl i)) x)) g))) (1 / 2 * ∑ a, (ip ((D (ek (e (Sum.inl i)) a)) f)) ((D (ek (e (Sum.inl i)) a)) g)) -/ exact (HI.sum _ fun a _ => l_ip e _ _).mul _
lemma l_ai (i) : Lift e (ai i) (ai (e (.inl i))) := fun f g => by simp only [ai_eq, sl_sh]; /-> ⊢ HI (fun z => 1 / 2 * ((ip ((sl e z) f)) ((sl e z) ((sh (sv (e (Sum.inl i)))) g)) + (ip ((sl e z) ((sh (sv (e (Sum.inl i)))) f))) ((sl e z) g))) (1 / 2 * ((ip f) ((sh (sv (e (Sum.inl i)))) g) + (ip ((sh (sv (e (Sum.inl i)))) f)) g)) -/ exact ((l_ip e _ _).add (l_ip e _ _)).mul _
def VN (R : Space) (i : Fin n) : BF n := Co (uw i) R
def VE (i j : Fin n) : BF n := Co (uw i-uw j) 0
@[simp] lemma Ln_sub (i j : Fin n) (x) : Ln (uw i-uw j) x = x i-x j := by rw [← Ln_uw i x, ← Ln_uw j x]; /-> ⊢ (Ln (uw i - uw j)) x = (Ln (uw i)) x - (Ln (uw j)) x -/ simp only [Ln_eq, Pi.sub_apply, sub_smul, sum_sub_distrib]
lemma ew_one {i j : Fin n} (h : i ≠ j) : (uw i-uw j) i = 1 := by simp [uw, h]
lemma VN_hi (R) (i : Fin n) (f g : S n) : HI (fun x => 1/‖x i-R‖*(f x*g x)) (VN R i f g) := (Co_hi (uw_one i) R f g).cg (by simp)
lemma VE_hi {i j : Fin n} (h : i ≠ j) (f g : S n) : HI (fun x => 1/‖x i-x j‖*(f x*g x)) (VE i j f g) := (Co_hi (ew_one h) 0 f g).cg (by simp)
lemma VE_comm (i j : Fin n) : VE i j = VE j i := by simp only [VE, Co, Ln_sub, sub_zero, norm_sub_rev]
lemma VN_pos (R) (i : Fin n) (f) : 0 ≤ VN R i f f := Co_pos (uw_one i) R f
lemma VE_pos {i j : Fin n} (h : i ≠ j) (f) : 0 ≤ VE i j f f := Co_pos (ew_one h) 0 f
lemma l_VN (R i) : Lift e (VN R i) (VN R (e (.inl i))) := fun f g => (VN_hi R _ f g).fub e fun z => (VN_hi R i _ _).cg (by simp [sl_eq])
lemma l_VE {i j} (h : i ≠ j) : Lift e (VE i j) (VE (e (.inl i)) (e (.inl j))) := fun f g => (VE_hi (by simpa) f g).fub e fun z => (VE_hi h _ _).cg (by simp [sl_eq])
lemma dcomp (L : X n →L[ℝ] X m) (f : S m) (a j : ℕ) : ∃ C, ∀ x, (1+‖L x‖)^a*‖iteratedFDeriv ℝ j (f ∘ L) x‖ ≤ C := by
  refine ⟨?C, fun x => ?h⟩
  --> ⊢ ℝ
  case h =>
    --> x : X n  ⊢ (1 + ‖L x‖) ^ a * ‖iteratedFDeriv ℝ j (⇑f ∘ ⇑L) x‖ ≤ ?C
    rw [L.iteratedFDeriv_comp_right (f.smooth j) x le_rfl]
    --> ⊢ (1 + ‖L x‖) ^ a * ‖(iteratedFDeriv ℝ j (⇑f) (L x)).compContinuousLinearMap fun x => L‖ ≤ ?C
    refine (mul_le_mul_of_nonneg_left (ContinuousMultilinearMap.norm_compContinuousLinearMap_le _ _) (by positivity)).trans ?_
    --> ⊢ (1 + ‖L x‖) ^ a * (‖iteratedFDeriv ℝ j (⇑f) (L x)‖ * ∏ i, ‖L‖) ≤ ?C
    rw [← mul_assoc]
    --> ⊢ (1 + ‖L x‖) ^ a * ‖iteratedFDeriv ℝ j (⇑f) (L x)‖ * ∏ i, ‖L‖ ≤ ?C
    exact mul_le_mul_of_nonneg_right (f.one_add_le_sup_seminorm_apply (𝕜 := ℝ) (m := (a,j)) le_rfl le_rfl _) (Finset.prod_nonneg fun _ _ => norm_nonneg L)
lemma exT (f : S m) (g : S k) : ∃ h : S n, ∀ x, h x = f (lf e x)*g (rt e x) := by
  let L : X n →L[ℝ] X m := .pi fun i => .proj (e (.inl i))
  let R : X n →L[ℝ] X k := .pi fun i => .proj (e (.inr i))
  have s1 := (f.smooth ⊤).comp L.contDiff
  --> s1 : ContDiff ℝ (↑⊤) (⇑f ∘ ⇑L)
  have s2 := (g.smooth ⊤).comp R.contDiff
  --> s2 : ContDiff ℝ (↑⊤) (⇑g ∘ ⇑R)
  refine ⟨⟨fun x => (f ∘ L) x*(g∘R) x, s1.mul s2, fun a j => ?_⟩, fun _ => rfl⟩
  --> a j : ℕ
  --> ⊢ ∃ C, ∀ (x : X n), ‖x‖ ^ a * ‖iteratedFDeriv ℝ j (fun x => (⇑f ∘ ⇑L) x * (⇑g ∘ ⇑R) x) x‖ ≤ C
  choose A hA using dcomp L f a
  --> A : ℕ → ℝ;  hA : ∀ (j : ℕ) (x : X n), (1 + ‖L x‖) ^ a * ‖iteratedFDeriv ℝ j (⇑f ∘ ⇑L) x‖ ≤ A j
  choose B hB using dcomp R g a
  --> B : ℕ → ℝ;  hB : ∀ (j : ℕ) (x : X n), (1 + ‖R x‖) ^ a * ‖iteratedFDeriv ℝ j (⇑g ∘ ⇑R) x‖ ≤ B j
  refine ⟨∑ i ∈ range (j+1), j.choose i*(A i*B (j-i)), fun x => ?_⟩
  --> x : X n  ⊢ … ≤ ∑ i ∈ range (j + 1), ↑(j.choose i) * (A i * B (j - i))
  have : ‖x‖ ≤ (1+‖L x‖)*(1+‖R x‖) := (pi_norm_le_iff_of_nonneg (by positivity)).2 fun i => by
    --> i : Fin n  ⊢ ‖x i‖ ≤ (1 + ‖L x‖) * (1 + ‖R x‖)
    obtain ⟨i|i,rfl⟩ := e.surjective i
    --> i : Fin m  ⊢ ‖x (e (Sum.inl i))‖ ≤ (1 + ‖L x‖) * (1 + ‖R x‖)
    · exact (norm_le_pi_norm (L x) i).trans (by nlinarith [norm_nonneg (L x), norm_nonneg (R x)])
    --> i : Fin k  ⊢ ‖x (e (Sum.inr i))‖ ≤ (1 + ‖L x‖) * (1 + ‖R x‖)
    · exact (norm_le_pi_norm (R x) i).trans (by nlinarith [norm_nonneg (L x), norm_nonneg (R x)])
  refine (mul_le_mul (pow_le_pow_left₀ (norm_nonneg _) this a) (norm_iteratedFDeriv_mul_le s1 s2 x (mod_cast le_top)) (by positivity) (by positivity)).trans ?_
  --> ⊢ ((1 + ‖L x‖) * (1 + ‖R x‖)) ^ a * ∑ i ∈ range (j + 1), ↑(j.choose i) * ‖iteratedFDeriv ℝ i (⇑f ∘ ⇑L) x‖ * ‖iteratedFDeriv ℝ (j - i) (⇑g ∘ ⇑R) x‖ ≤ …
  rw [mul_sum, mul_pow]; refine sum_le_sum fun i _ => ?_
  --> i : ℕ;  x✝ : i ∈ range (j + 1)
  --> ⊢ (1 + ‖L x‖) ^ a * (1 + ‖R x‖) ^ a * (… * …) ≤ ↑(j.choose i) * (A i * B (j - i))
  linear_combination (j.choose i:ℝ)*mul_le_mul (hA i x) (hB (j-i) x) (by positivity) (le_trans (by positivity) (hA i x))
def tn0 (f : S m) (g : S k) := (exT e f g).choose
lemma tn0_eq (f g x) : tn0 e f g x = f (lf e x)*g (rt e x) := (exT e f g).choose_spec x
def tn : S m →ₗ[ℝ] S k →ₗ[ℝ] S n := by
  refine LinearMap.mk₂ ℝ (tn0 e) ?_ ?_ ?_ ?_ <;> intros <;> ext x <;> simp [tn0_eq] <;> ring
lemma tn_eq (f g x) : tn e f g x = f (lf e x)*g (rt e x) := (exT e f g).choose_spec x
lemma sl_tn (z f g) : sl e z (tn e f g) = g z•f := by ext y; /-> y : X m  ⊢ ((sl e z) (((tn e) f) g)) y = (g z • f) y -/ simp [sl_eq, tn_eq, mul_comm]
def sw : Sp k m n := (Equiv.sumComm _ _).trans e
lemma tn_sw (f g) : tn (sw e) g f = tn e f g := by ext x; rw [tn_eq, tn_eq, mul_comm]; /-> x : X n  ⊢ f (rt (sw e) x) * g (lf (sw e) x) = f (lf e x) * g (rt e x) -/ rfl
variable {e} {B B' : BF m} {C C' : BF n}
lemma Lift.tn (h : Lift e B C) (f g f' g') : C (tn e f g) (tn e f' g') = B f f'*ip g g' := (h _ _).eq ((ip_hi g g').mul _) fun z => by simp [sl_tn]; /-> ⊢ g' z * (g z * (B f) f') = (B f) f' * (g z * g' z) -/ ring
lemma Lift.add (h : Lift e B C) (k : Lift e B' C') : Lift e (B+B') (C+C') := fun f g => (h f g).add (k f g)
lemma Lift.sub (h : Lift e B C) (k : Lift e B' C') : Lift e (B-B') (C-C') := fun f g => (h f g).sub (k f g)
lemma Lift.mul (h : Lift e B C) (c : ℝ) : Lift e (c•B) (c•C) := fun f g => (h f g).mul c
end
def mkS (i j l : Fin 3) (h : Function.Bijective (Sum.elim ![i,j] ![l])) : Sp 2 1 3 := .ofBijective _ h
def s1 : Sp 2 1 3 := mkS 0 2 1 (by decide)
def s11 : Sp 1 1 2 := finSumFinEquiv
lemma tn_G (e : Sp m k n) {A : Mat m} {B : Mat k} {M : Mat n} (hA : A.PosDef) (hB : B.PosDef) (hM : M.PosDef) (h : M.submatrix e e = fromBlocks A 0 0 B) (c) : tn e (G A (lf e c)) (G B (rt e c)) = G M c := by
  ext x
  --> x : X n  ⊢ (((tn e) (G A (lf e c))) (G B (rt e c))) x = (G M c) x
  have hn : n = m+k := by simpa using (Fintype.card_congr e).symm
  have i : M⁻¹.submatrix e e = fromBlocks A⁻¹ 0 0 B⁻¹ := by rw [← inv_submatrix_equiv, h, inv_fromBlocks_zero₂₁_of_isUnit_iff _ _ _ (iff_of_true hA.isUnit hB.isUnit)]; /-> ⊢ fromBlocks A⁻¹ (-(A⁻¹ * 0 * B⁻¹)) 0 B⁻¹ = fromBlocks A⁻¹ 0 0 B⁻¹ -/ simp
  have q : qf M⁻¹ (x-c) = qf A⁻¹ (lf e x-lf e c)+qf B⁻¹ (rt e x-rt e c) := by
    have this (a b) : M⁻¹ (e a) (e b) = _ := congrFun₂ i a b
    --> this : ∀ (a b : Fin m ⊕ Fin k), M⁻¹ (e a) (e b) = fromBlocks A⁻¹ 0 0 B⁻¹ a b
    simp only [qf, dot_mv, ← e.sum_comp, this]; /-> ⊢ ∑ x_1, ∑ x_2, fromBlocks A⁻¹ 0 0 B⁻¹ x_1 x_2 * ⟪(x - c) (e x_1), (x - c) (e x_2)⟫ = ∑ i, ∑ j, A⁻¹ i j * ⟪(lf e x - lf e c) i, (lf e x - lf e c) j⟫ + ∑ i, ∑ j, B⁻¹ i j * ⟪(rt e x - rt e c) i, (rt e x - rt e c) j⟫ -/ simp [lf, rt]
  rw [tn_eq, G_eq hA, G_eq hB, G_eq hM, q, nu, nu, nu, ← det_submatrix_equiv_self e M, h, det_fromBlocks_zero₂₁, sqrt_mul hA.det_pos.le, neg_add, Real.exp_add, show √√π^n = √√π^m*√√π^k by rw [hn, pow_add]]; /-> ⊢ 1 / (√√π ^ m * √(det A)) ^ 3 * rexp (-qf A⁻¹ (lf e x - lf e c)) * (1 / (√√π ^ k * √(det B)) ^ 3 * rexp (-qf B⁻¹ (rt e x - rt e c))) = 1 / (√√π ^ m * √√π ^ k * (√(det A) * √(det B))) ^ 3 * (rexp (-qf A⁻¹ (lf e x - lf e c)) * rexp (-qf B⁻¹ (rt e x - rt e c))) -/ ring
def HH : BF 3 := kin + (VE 0 1+VE 0 2+VE 1 2) - (4:ℝ)•∑ i, VN RA i - (2:ℝ)•∑ i, VN RB i
lemma HH_eq (f g) : HH f g = ki 0 f g+ki 1 f g+ki 2 f g+(VE 0 1 f g+VE 0 2 f g+VE 1 2 f g)-4*(VN RA 0 f g+VN RA 1 f g+VN RA 2 f g)-2*(VN RB 0 f g+VN RB 1 f g+VN RB 2 f g) := by
  simp [HH, kin, Fin.sum_univ_three]; /-> ⊢ … - (4 * ((VN RA 0) f) g + 4 * ((VN RA 1) f) g + 4 * ((VN RA 2) f) g) - (2 * ((VN RB 0) f) g + 2 * ((VN RB 1) f) g + 2 * ((VN RB 2) f) g) = ((ki 0) f) g + ((ki 1) f) g + ((ki 2) f) g + (((VE 0 1) f) g + ((VE 0 2) f) g + ((VE 1 2) f) g) - … - … -/ ring
lemma HH_symm (f g) : HH f g = HH g f := by simp [HH, VE, VN, Co_symm _ _ f, kin_symm f]
abbrev Mol := molecule 3 2 nuclei
def NR := nuclearRepulsion nuclei
lemma pot_hi (f : S 3) : HI (fun x => Mol.potential x*f x^2) (HH f f+NR*ip f f-kin f f) := by
  refine (((((((VE_hi (i := 1) (j := 0) (by decide) f f).add (VE_hi (i := 2) (j := 0) (by decide) f f)).add (VE_hi (i := 2) (j := 1) (by decide) f f)).sub ((HI.sum univ fun i _ => VN_hi RA i f f).mul 4)).sub ((HI.sum univ fun i _ => VN_hi RB i f f).mul 2)).add ((ip_hi f f).mul NR)).cg fun x => ?_).val ?_
  --> x : X 3
  --> ⊢ 1 / ‖x 1 - x 0‖ * (f x * f x) + 1 / ‖x 2 - x 0‖ * (f x * f x) + 1 / ‖x 2 - x 1‖ * (f x * f x) - 4 * ∑ i, 1 / ‖x i - RA‖ * (f x * f x) - 2 * ∑ i, 1 / ‖x i - RB‖ * (f x * f x) + NR * (f x * f x) = Mol.potential x * f x ^ 2
  · change _ = (coulomb nuclei x+NR)*_
    --> ⊢ … = (coulomb nuclei x + NR) * f x ^ 2
    simp only [coulomb, Fin.sum_univ_three, show Finset.Iio (0:Fin 3) = ∅ by decide, show Finset.Iio (1:Fin 3) = {0} by decide, show Finset.Iio (2:Fin 3) = {0,1} by decide]
    simp [nuclei, RA, RB, zv]; ring
  --> ⊢ ((VE 1 0) f) f + ((VE 2 0) f) f + ((VE 2 1) f) f - 4 * ∑ i, ((VN RA i) f) f - 2 * ∑ i, ((VN RB i) f) f + NR * (ip f) f = (HH f) f + NR * (ip f) f - (kin f) f
  · simp [HH, VE_comm (1:Fin 3) 0, VE_comm (2:Fin 3)]; /-> ⊢ ((VE 0 1) f) f + ((VE 0 2) f) f + ((VE 1 2) f) f - 4 * ∑ i, ((VN RA i) f) f - 2 * ∑ i, ((VN RB i) f) f + NR * (ip f) f = (kin f) f + (((VE 0 1) f) f + ((VE 0 2) f) f + ((VE 1 2) f) f) - 4 * ∑ c, ((VN RA c) f) f - 2 * ∑ c, ((VN RB c) f) f + NR * (ip f) f - (kin f) f -/ ring
lemma en_eq (f : S 3) : Mol.energy f = HH f f+NR*ip f f := by
  refine ((((HI.sum univ fun i _ => gq_hi f i).add (pot_hi f)).cg fun x => ?_).val ?_).2
  --> x : X 3
  --> ⊢ ∑ i, gq f i x + Mol.potential x * f x ^ 2 = kinetic Mol.mass (⇑f) x + Mol.potential x * f x ^ 2
  · simp only [kinetic, gq, D_eq, ek, Mol, molecule, Fin.sum_univ_three]; ring
  --> ⊢ ∑ i, ((ki i) f) f + ((HH f) f + NR * (ip f) f - (kin f) f) = (HH f) f + NR * (ip f) f
  · rw [kin_eq]; /-> ⊢ ∑ i, ((ki i) f) f + ((HH f) f + NR * (ip f) f - ∑ i, ((ki i) f) f) = (HH f) f + NR * (ip f) f -/ ring
lemma auto_eq (f : S 3) : autocorrelation !₂[0,0,0.38] f = ac f f := by
  rw [ac_eq]; refine sum_congr rfl fun i _ => ?_
  --> i : Fin 3;  x✝ : i ∈ univ
  --> ⊢ ∫ (x : Fin 3 → Space), f x * f (Function.update x i (x i + !₂[0, 0, 0.38])) = ((ai i) f) f
  rw [ai_eq, ip_symm _ f]; refine (((ip_hi f (sh (sv i) f)).cg fun x => ?_).val (by rw [ip_symm]; ring)).2
  --> x : X 3  ⊢ f x * ((sh (sv i)) f) x = f x * f (Function.update x i (x i + !₂[0, 0, 0.38]))
  rw [sh_eq]; congr 2; funext j; /-> j : Fin 3  ⊢ (x + sv i) j = Function.update x i (x i + !₂[0, 0, 0.38]) j -/ by_cases h : j = i <;> simp [sv, zv, h]
def P01 : Equiv.Perm (Fin 3) := Equiv.swap 0 1
def As : Submodule ℝ (S 3) := LinearMap.ker (act P01 + .id)
lemma As_iff {f} : f ∈ As ↔ act P01 f = -f := by simp [As, add_eq_zero_iff_eq_neg]
lemma As_iff' {f : S 3} : f ∈ As ↔ ∀ x, f (x∘P01) = -f x := by rw [As_iff, SchwartzMap.ext_iff]; /-> ⊢ (∀ (x : X 3), ((act P01) f) x = (-f) x) ↔ ∀ (x : Fin 3 → Space), f (x ∘ ⇑P01) = -f x -/ rfl
lemma st_iff (f : S 3) : Mol.IsState f ↔ HasCompactSupport f ∧ f ∈ As ∧ ip f f = 1 := by
  simp only [Particles.IsState, sq, (ip_hi f f).2, f.smooth ⊤, true_and, As_iff']
  --> ⊢ HasCompactSupport ⇑f ∧ Mol.Allowed ⇑f ∧ (ip f) f = 1 ↔ HasCompactSupport ⇑f ∧ (∀ (x : Fin 3 → Space), f (x ∘ ⇑P01) = -f x) ∧ (ip f) f = 1
  refine and_congr_right' (and_congr_left' ⟨fun h => h 0 1 (by decide) (by decide), fun h i j a b => ?_⟩)
  --> h : ∀ (x : Fin 3 → Space), f (x ∘ ⇑P01) = -f x;  i j : Fin 3;  a : i ≠ j;  b : ↑i < 2 ↔ ↑j < 2
  --> ⊢ ∀ (x : Fin 3 → Space), f (x ∘ ⇑(Equiv.swap i j)) = -f x
  rwa [show Equiv.swap i j = P01 by revert i j; /-> ⊢ ∀ (i j : Fin 3), i ≠ j → (↑i < 2 ↔ ↑j < 2) → Equiv.swap i j = P01 -/ decide]
lemma st_ex {u} (h : Mol.IsState u) : ∃ f : S 3, u = f := ⟨h.2.1.toSchwartzMap h.1, rfl⟩
lemma dct {F : ℕ → X n → ℝ} {f b : X n → ℝ} {a : ℕ → ℝ} {c d} (h : ∀ m, HI (F m) (a m)) (k : HI f c) (i : HI b d) (l : ∀ m x, |F m x| ≤ |b x|) (t : ∀ x, Tendsto (fun m => F m x) atTop (𝓝 (f x))) : Tendsto a atTop (𝓝 c) := by
  simpa only [(h _).2, k.2] using tendsto_integral_of_dominated_convergence _ (fun m => (h m).1.1) i.1.abs (fun m => ae_of_all _ (l m)) (ae_of_all _ t)
lemma dense {f} (hf : f ∈ As) (E : ℝ) (H : ∀ g ∈ As, HasCompactSupport g → E*ip g g ≤ HH g g+NR*ip g g) : E*ip f f ≤ HH f f+NR*ip f f := by
  obtain ⟨c,cs,c0,c1,cp⟩ : ∃ c : S 3, HasCompactSupport c ∧ c 0 = 1 ∧ (∀ x, c x^2 ≤ 1) ∧ ∀ x, c (x∘P01) = c x := by
    let b : ContDiffBump (0:X 3) := ⟨1,2,by norm_num,by norm_num⟩
    have s : HasCompactSupport fun x => b x*b (pe P01 x) := b.hasCompactSupport.mul_right
    refine ⟨s.toSchwartzMap (b.contDiff.mul (b.contDiff.comp (pe P01).contDiff)), s, ?_, fun x => pow_le_one₀ (mul_nonneg b.nonneg b.nonneg) (mul_le_one₀ b.le_one b.nonneg b.le_one), fun x => ?_⟩
    --> ⊢ (s.toSchwartzMap ⋯) 0 = 1
    · change b 0*b 0 = 1; rw [b.one_of_mem_closedBall (by simp [b])]; /-> ⊢ 1 * 1 = 1 -/ simp
    --> x : Fin 3 → Space  ⊢ (s.toSchwartzMap ⋯) (x ∘ ⇑P01) = (s.toSchwartzMap ⋯) x
    · change b (x∘P01)*b (x∘⇑(P01*P01)) = b x*b (x∘P01); simp [P01, mul_comm]
  obtain ⟨r,r0,r1,rt⟩ : ∃ r : ℕ → ℝ, (∀ m, 0 < r m) ∧ (∀ m, r m ≤ 1) ∧ Tendsto r atTop (𝓝 0) := ⟨_, fun m => by positivity, fun m => div_le_one_of_le₀ (by simp) (by positivity), tendsto_one_div_add_atTop_nhds_zero_nat⟩
  have this (m) : ∃ g : S 3, HasCompactSupport g ∧ ∀ x, g x = c (r m•x)*f x :=
    have s : HasCompactSupport fun x => c (r m•x)*f x := (cs.comp_smul (r0 m).ne').mul_right
    ⟨s.toSchwartzMap (((c.smooth ⊤).comp (contDiff_const_smul _)).mul (f.smooth ⊤)), s, fun _ => rfl⟩
  choose g gs ge using this
  --> g : ℕ → S 3;  gs : ∀ (m : ℕ), HasCompactSupport ⇑(g m)
  --> ge : ∀ (m : ℕ) (x : X 3), (g m) x = c (r m • x) * f x
  have T (c : S 3) (x : X 3) : Tendsto (fun m => c (r m•x)) atTop (𝓝 (c 0)) := (c.continuous.tendsto 0).comp (by simpa using rt.smul_const x)
  have P {w : X 3 → ℝ} {a : S 3 → ℝ} (h : ∀ f : S 3, HI (fun x => w x*f x^2) (a f)) := dct (fun m => h (g m)) (h f) (h f) (fun m x => by
    --> w : X 3 → ℝ;  a : S 3 → ℝ;  h : ∀ (f : S 3), HI (fun x => w x * f x ^ 2) (a f);  m : ℕ;  x : X 3
    --> ⊢ |w x * (g m) x ^ 2| ≤ |w x * f x ^ 2|
    rw [ge, abs_mul, abs_mul, abs_sq, abs_sq, mul_pow]; gcongr; exact mul_le_of_le_one_left (sq_nonneg _) (c1 _)) (fun x => by simpa [ge, c0] using (((T c x).mul_const (f x)).pow 2).const_mul (w x))
  --> P : ∀ {w : X 3 → ℝ} {a : S 3 → ℝ}, (∀ (f : S 3), HI (fun x => w x * f x ^ 2) (a f)) → Tendsto (fun m => a (g m)) atTop (𝓝 (a f))
  have K (v) : Tendsto (fun m => ip (D v (g m)) (D v (g m))) atTop (𝓝 (ip (D v f) (D v f))) := by
    have e (m x) : D v (g m) x = r m*D v c (r m•x)*f x+c (r m•x)*D v f x := by
      rw [D_line]; simp only [ge, smul_add, smul_comm (r m)]
      --> ⊢ deriv (fun t => c (r m • x + t • r m • v) * f (x + t • v)) 0 = …
      rw [((D_has (r m•v) c (r m•x)).fun_mul (D_has v f x)).deriv]; /-> ⊢ ((D (r m • v)) c) (r m • x) * f (x + 0 • v) + c (r m • x + 0 • r m • v) * ((D v) f) x = … -/ simp [D_eq]
    obtain ⟨B,hB⟩ : ∃ B, ∀ x, |D v c x| ≤ B := ⟨_, (D v c).norm_le_seminorm ℝ⟩
    refine dct (fun m => ip_hi _ _) (ip_hi _ _) (((ip_hi f f).mul (2*B^2)).add ((ip_hi (D v f) (D v f)).mul 2)) (fun m x => ?_) fun x => ?_
    --> m : ℕ;  x : X 3
    --> ⊢ |((D v) (g m)) x * ((D v) (g m)) x| ≤ |2 * B ^ 2 * (f x * f x) + 2 * (((D v) f) x * ((D v) f) x)|
    · rw [abs_mul_self, e]; refine le_trans ?_ (le_abs_self _)
      --> ⊢ (r m * ((D v) c) (r m • x) * f x + c (r m • x) * ((D v) f) x) * (r m * ((D v) c) (r m • x) * f x + c (r m • x) * ((D v) f) x) ≤ …
      have : (r m*D v c (r m•x))^2 ≤ B^2 := by rw [← sq_abs, abs_mul, abs_of_pos (r0 m)]; /-> ⊢ (r m * |((D v) c) (r m • x)|) ^ 2 ≤ B ^ 2 -/ exact pow_le_pow_left₀ (mul_nonneg (r0 m).le (abs_nonneg _)) ((mul_le_of_le_one_left (abs_nonneg _) (r1 m)).trans (hB _)) 2
      linear_combination 2*f x^2*this + 2*(D v f x)^2*c1 (r m•x) + sq_nonneg (r m*D v c (r m•x)*f x-c (r m•x)*D v f x)
    --> x : X 3  ⊢ Tendsto (fun m => ((D v) (g m)) x * ((D v) (g m)) x) atTop (𝓝 (((D v) f) x * ((D v) f) x))
    · have := ((rt.mul (T (D v c) x)).mul_const (f x)).add ((T c x).mul_const (D v f x))
      --> this : Tendsto (fun x_1 => r x_1 * ((D v) c) (r x_1 • x) * f x + c (r x_1 • x) * ((D v) f) x) atTop (𝓝 (0 * ((D v) c) 0 * f x + c 0 * ((D v) f) x))
      simpa [e, c0] using this.mul this
  have K2 : Tendsto (fun m => kin (g m) (g m)) atTop (𝓝 (kin f f)) := by simp only [kin_eq, ki_eq]; /-> ⊢ Tendsto (fun m => ∑ x, 1 / 2 * ∑ a, (ip ((D (ek x a)) (g m))) ((D (ek x a)) (g m))) atTop (𝓝 (∑ x, 1 / 2 * ∑ a, (ip ((D (ek x a)) f)) ((D (ek x a)) f))) -/ exact tendsto_finset_sum _ fun i _ => (tendsto_finset_sum _ fun a _ => K _).const_mul _
  have := (P pot_hi).add K2
  --> this : Tendsto (fun x => (HH (g x)) (g x) + NR * (ip (g x)) (g x) - (kin (g x)) (g x) + (kin (g x)) (g x)) atTop (𝓝 ((HH f) f + NR * (ip f) f - (kin f) f + (kin f) f))
  simp only [sub_add_cancel] at this
  --> this : Tendsto (fun x => (HH (g x)) (g x) + NR * (ip (g x)) (g x)) atTop (𝓝 ((HH f) f + NR * (ip f) f))
  refine le_of_tendsto_of_tendsto' (P (w := fun _ => E) fun f => ((ip_hi f f).mul E).cg (by simp [sq])) this fun m => H _ (As_iff'.2 fun x => ?_) (gs m)
  --> m : ℕ;  x : Fin 3 → Space  ⊢ (g m) (x ∘ ⇑P01) = -(g m) x
  rw [ge, ge, As_iff'.1 hf, ← cp (r m•x), mul_neg]; /-> ⊢ -(c (r m • x ∘ ⇑P01) * f x) = -(c ((r m • x) ∘ ⇑P01) * f x) -/ rfl
lemma ip_zero {f : S n} (h : ip f f = 0) : f = 0 := by
  rw [← (ip_hi f f).2, integral_eq_zero_iff_of_nonneg (fun x => mul_self_nonneg _) (ip_hi f f).1] at h
  --> h : (fun x => f x * f x) =ᵐ[volume] 0
  replace h := ((f.continuous.mul f.continuous).ae_eq_iff_eq volume continuous_zero).1 h
  --> h : ⇑f * ⇑f = 0
  ext x; /-> x : X n  ⊢ f x = 0 x -/ simpa using congrFun h x
lemma varia {E : ℝ} (H : ∀ u, Mol.IsState u → E ≤ Mol.energy u) {f} (hf : f ∈ As) : E*ip f f ≤ HH f f+NR*ip f f := dense hf E fun g a s => by
  --> ⊢ E * (ip g) g ≤ (HH g) g + NR * (ip g) g
  rcases (ip_pos g).eq_or_lt with z|p
  --> z : 0 = (ip g) g
  · simp [ip_zero z.symm]
  --> p : 0 < (ip g) g
  obtain ⟨r,hr⟩ : ∃ r, r*r*ip g g = 1 := ⟨√(ip g g)⁻¹, by rw [mul_self_sqrt (by positivity)]; /-> ⊢ ((ip g) g)⁻¹ * (ip g) g = 1 -/ field_simp⟩
  have := H _ ((st_iff (r•g)).2 ⟨s.smul_left (f := fun _ => r), As.smul_mem _ a, by simpa [mul_assoc] using hr⟩)
  --> this : E ≤ Mol.energy ⇑(r • g)
  rw [en_eq] at this; simp at this
  --> this : E ≤ r * (r * (HH g) g) + NR * (r * (r * (ip g) g))
  linear_combination ip g g*this + (HH g g+NR*ip g g)*hr
lemma HH_bd (f) : -0.95*kin f f-28*ip f f ≤ HH f f ∧ HH f f ≤ 1.06*kin f f+25*ip f f := by
  have a (R i) : VN R i f f ≤ _ := Co_le (uw_one i) R 3.1 (by norm_num) f
  --> a : ∀ (R : Space) (i : Fin 3), ((VN R i) f) f ≤ (2 * ((ki i) f) f + 3.1 ^ 2 * (ip f) f) / (2 * 3.1)
  have b (i j) (h : i ≠ j) : VE i j f f ≤ _ := Co_le (ew_one h) 0 (50/3) (by norm_num) f
  --> b : ∀ (i j : Fin 3), i ≠ j → ((VE i j) f) f ≤ (2 * ((ki i) f) f + (50 / 3) ^ 2 * (ip f) f) / (2 * (50 / 3))
  norm_num at a b
  --> a : ∀ (R : Space) (i : Fin 3), ((VN R i) f) f ≤ (2 * ((ki i) f) f + 961 / 100 * (ip f) f) / (31 / 5)
  --> b : ∀ (i j : Fin 3), ¬i = j → ((VE i j) f) f ≤ (2 * ((ki i) f) f + 2500 / 9 * (ip f) f) / (100 / 3)
  rw [HH_eq, kin_eq, Fin.sum_univ_three]; constructor
  --> ⊢ -0.95 * (((ki 0) f) f + ((ki 1) f) f + ((ki 2) f) f) - 28 * (ip f) f ≤ ((ki 0) f) f + ((ki 1) f) f + ((ki 2) f) f + (((VE 0 1) f) f + ((VE 0 2) f) f + ((VE 1 2) f) f) - 4 * (((VN RA 0) f) f + ((VN RA 1) f) f + ((VN RA 2) f) f) - 2 * (((VN RB 0) f) f + ((VN RB 1) f) f + ((VN RB 2) f) f)
  · linarith [a RA 0, a RA 1, a RA 2, a RB 0, a RB 1, a RB 2, ki_pos 0 f, ki_pos 1 f, ki_pos 2 f, ip_pos f, VE_pos (i := 0) (j := 1) (by decide) f, VE_pos (i := 0) (j := 2) (by decide) f, VE_pos (i := 1) (j := 2) (by decide) f]
  --> ⊢ ((ki 0) f) f + ((ki 1) f) f + ((ki 2) f) f + (((VE 0 1) f) f + ((VE 0 2) f) f + ((VE 1 2) f) f) - 4 * (((VN RA 0) f) f + ((VN RA 1) f) f + ((VN RA 2) f) f) - 2 * (((VN RB 0) f) f + ((VN RB 1) f) f + ((VN RB 2) f) f) ≤ 1.06 * (((ki 0) f) f + ((ki 1) f) f + ((ki 2) f) f) + 25 * (ip f) f
  · rw [VE_comm 0 2]; /-> ⊢ … + (((VE 0 1) f) f + ((VE 2 0) f) f + ((VE 1 2) f) f) - … - … ≤ … -/ linarith [b 0 1 (by decide), b 2 0 (by decide), b 1 2 (by decide), VN_pos RA 0 f, VN_pos RA 1 f, VN_pos RA 2 f, VN_pos RB 0 f, VN_pos RB 1 f, VN_pos RB 2 f]
lemma HH_lo (f) : -54*ip f f ≤ HH f f := by
  have a (R i) : VN R i f f ≤ _ := Co_le (uw_one i) R 6 (by norm_num) f
  --> a : ∀ (R : Space) (i : Fin 3), ((VN R i) f) f ≤ (2 * ((ki i) f) f + 6 ^ 2 * (ip f) f) / (2 * 6)
  rw [HH_eq]; /-> ⊢ -54 * (ip f) f ≤ ((ki 0) f) f + ((ki 1) f) f + ((ki 2) f) f + (((VE 0 1) f) f + ((VE 0 2) f) f + ((VE 1 2) f) f) - 4 * (((VN RA 0) f) f + ((VN RA 1) f) f + ((VN RA 2) f) f) - 2 * (((VN RB 0) f) f + ((VN RB 1) f) f + ((VN RB 2) f) f) -/ linarith [a RA 0, a RA 1, a RA 2, a RB 0, a RB 1, a RB 2, VE_pos (i := 0) (j := 1) (by decide) f, VE_pos (i := 0) (j := 2) (by decide) f, VE_pos (i := 1) (j := 2) (by decide) f]
lemma claim {lo hi hi' E : ℝ} (hh : hi < hi') {p} (hp : p ∈ As) (hE : HH p p < E*ip p p)
    (H : ∀ η, 0 ≤ η → (∀ f ∈ As, (E-η)*ip f f ≤ HH f f) → ∃ ε > 0, ∀ u ∈ As, ip u u = 1 → HH u u ≤ E-η+ε → lo ≤ ac u u ∧ ac u u ≤ hi) : Claim lo ∧ ¬Claim hi' := by
  have ne : (Mol.energy '' {u | Mol.IsState u}).Nonempty := by
    by_contra h; /-> h : ¬(Mol.energy '' {u | Mol.IsState u}).Nonempty  ⊢ False -/ linarith [varia (E := E+NR) (fun u hu => (h ⟨_,u,hu,rfl⟩).elim) hp]
  have V : ∀ {f}, f ∈ As → _ := varia (E := Mol.groundEnergy) fun u hu => csInf_le ⟨NR-54, by
    --> u : (Fin 3 → Space) → ℝ;  hu : Mol.IsState u
    --> ⊢ NR - 54 ∈ lowerBounds (Mol.energy '' {ψ | Mol.IsState ψ})
    rintro _ ⟨u,hu,rfl⟩; obtain ⟨f,rfl⟩ := st_ex hu
    --> f : S 3;  hu : ⇑f ∈ {ψ | Mol.IsState ψ}  ⊢ NR - 54 ≤ Mol.energy ⇑f
    have := HH_lo f; rw [en_eq]; rw [((st_iff f).1 hu).2.2] at *; linarith⟩ ⟨u,hu,rfl⟩
  --> V : ∀ {f : S 3}, f ∈ As → Mol.groundEnergy * (ip f) f ≤ (HH f) f + NR * (ip f) f
  obtain ⟨ε,e0,h⟩ := H (E+NR-Mol.groundEnergy) (by nlinarith [V hp, ip_pos p]) fun f hf => by linarith [V hf]
  --> ε : ℝ;  e0 : ε > 0
  --> h : ∀ u ∈ As, (ip u) u = 1 → (HH u) u ≤ E - (E + NR - Mol.groundEnergy) + ε → lo ≤ (ac u) u ∧ (ac u) u ≤ hi
  have K (u) (hu : Mol.IsState u) (l : Mol.energy u ≤ Mol.groundEnergy+ε) : lo ≤ autocorrelation !₂[0,0,0.38] u ∧ autocorrelation !₂[0,0,0.38] u ≤ hi := by
    obtain ⟨f,rfl⟩ := st_ex hu; obtain ⟨-,a,b⟩ := (st_iff f).1 hu
    --> f : S 3;  hu : Mol.IsState ⇑f;  l : Mol.energy ⇑f ≤ Mol.groundEnergy + ε;  a : f ∈ As
    --> b : (ip f) f = 1  ⊢ lo ≤ autocorrelation !₂[0, 0, 0.38] ⇑f ∧ autocorrelation !₂[0, 0, 0.38] ⇑f ≤ hi
    rw [auto_eq]; rw [en_eq, b] at l; /-> l : (HH f) f + NR * 1 ≤ Mol.groundEnergy + ε  ⊢ lo ≤ (ac f) f ∧ (ac f) f ≤ hi -/ exact h f a b (by linarith)
  have U : hi ∈ upperBounds {a | ∃ ε > 0, ∀ u, Mol.IsState u → Mol.energy u ≤ Mol.groundEnergy+ε → a ≤ autocorrelation !₂[0,0,0.38] u} := by
    rintro a ⟨d,d0,hd⟩
    --> a d : ℝ;  d0 : d > 0
    --> hd : ∀ (u : (Fin 3 → Space) → ℝ), Mol.IsState u → Mol.energy u ≤ Mol.groundEnergy + d → a ≤ autocorrelation !₂[0, 0, 0.38] u
    --> ⊢ a ≤ hi
    obtain ⟨_,⟨u,hu,rfl⟩,l⟩ := Real.lt_sInf_add_pos ne (lt_min d0 e0)
    --> u : (Fin 3 → Space) → ℝ;  hu : u ∈ {u | Mol.IsState u}
    --> l : Mol.energy u < sInf (Mol.energy '' {u | Mol.IsState u}) + min d ε
    change _ < Mol.groundEnergy+_ at l
    --> l : Mol.energy u < Mol.groundEnergy + min d ε
    exact (hd u hu (by linarith [min_le_left d ε])).trans (K u hu (by linarith [min_le_right d ε])).2
  exact ⟨le_csSup ⟨hi,U⟩ ⟨ε,e0,fun u a b => (K u a b).1⟩, not_le.2 ((csSup_le (by exact ⟨lo,ε,e0,fun u a b => (K u a b).1⟩) U).trans_lt hh)⟩

-- Left out here: 18 repetitive declarations (fa0, fa1, fa2, …, fa17).
open Numerics
def Rep (n : ℕ) (K : ℕ → ℕ → ℕ → ℝ) (a : ℝ) := ∑ i ∈ range (NN n), ∑ p ∈ range (npm n), Dw n p*(2*∑ j ∈ range i, K i p j+K i p i) = a
lemma mr {i n : ℕ} (h : i ∈ range n) : i < n := Finset.mem_range.1 h
section
variable {K L : ℕ → ℕ → ℕ → ℝ} {a b : ℝ}
lemma Rep.add (h : Rep n K a) (k : Rep n L b) : Rep n (fun i p j => K i p j+L i p j) (a+b) := by
  unfold Rep at *; subst h k; simp only [sum_add_distrib, mul_add]; ring
lemma Rep.mul (h : Rep n K a) (c : ℝ) : Rep n (fun i p j => c*K i p j) (c*a) := by
  unfold Rep at *; subst h; rw [mul_sum]; congr! 1; rw [mul_sum]; congr! 1; rw [← mul_sum]; /-> a✝¹ : x✝¹ ∈ range (NN n);  a✝ : x✝ ∈ range (npm n)  ⊢ Dw n x✝ * (2 * (c * ∑ i ∈ range x✝¹, K x✝¹ x✝ i) + (fun i p j => c * K i p j) x✝¹ x✝ x✝¹) = c * (Dw n x✝ * (2 * ∑ j ∈ range x✝¹, K x✝¹ x✝ j + K x✝¹ x✝ x✝¹)) -/ ring
lemma Rep.cgr (h : Rep n K a) (e : ∀ i < NN n, ∀ p < npm n, ∀ j < NN n, K i p j = L i p j) : Rep n L a := by
  refine Eq.trans (sum_congr rfl fun i hi => sum_congr rfl fun p hp => ?_) h
  --> i : ℕ;  hi : i ∈ range (NN n);  p : ℕ;  hp : p ∈ range (npm n)
  --> ⊢ Dw n p * (2 * ∑ j ∈ range i, L i p j + L i p i) = Dw n p * (2 * ∑ j ∈ range i, K i p j + K i p i)
  rw [e i (mr hi) p (mr hp) i (mr hi), sum_congr rfl fun j hj => e i (mr hi) p (mr hp) j ((mr hj).trans (mr hi))]
lemma Rep.sub (h : Rep n K a) (k : Rep n L b) : Rep n (fun i p j => K i p j-L i p j) (a-b) := by simpa [sub_eq_add_neg] using h.add (k.mul (-1))
lemma Rep.sum (N : ℕ) {K : ℕ → ℕ → ℕ → ℕ → ℝ} {a : ℕ → ℝ} (h : ∀ t < N, Rep n (K t) (a t)) : Rep n (fun i p j => ∑ t ∈ range N, K t i p j) (∑ t ∈ range N, a t) := by
  induction N with
  --> h : ∀ t < 0, Rep n (K t) (a t)  ⊢ Rep n (fun i p j => ∑ t ∈ range 0, K t i p j) (∑ t ∈ range 0, a t)
  | zero => simp [Rep]
  --> ih : (∀ t < N, Rep n (K t) (a t)) → Rep n (fun i p j => ∑ t ∈ range N, K t i p j) (∑ t ∈ range N, a t)
  --> h : ∀ t < N + 1, Rep n (K t) (a t)
  --> ⊢ Rep n (fun i p j => ∑ t ∈ range (N + 1), K t i p j) (∑ t ∈ range (N + 1), a t)
  | succ N ih => simp only [sum_range_succ]; /-> ⊢ Rep n (fun i p j => ∑ t ∈ range N, K t i p j + K N i p j) (∑ t ∈ range N, a t + a N) -/ exact (ih fun t l => h t (by omega)).add (h N (by omega))
end
lemma erow_eq (i p) : erow n i p = ∑ q ∈ range (6+2*nc n), |Dw n p*(2*∑ j ∈ range i, eo n i p j q+eo n i p i q)-rb n i p q| := rfl
lemma ST_eq (i p j q) : ST n i p j q = if q = 0 then eh n i p j 0 else eh n i p j 0*eb n i p j 0 := rfl
lemma Rep.bd {K a} (h : Rep n K a) (q) (hq : q < 6+2*nc n) (e : ∀ i < NN n, ∀ p < npm n, ∀ j < NN n, K i p j = eo n i p j q) : |a-out n q| ≤ err n := by
  rw [← show _ = a from h.cgr e, out, err, ← sum_sub_distrib]
  --> ⊢ |∑ x ∈ range (NN n), (∑ p ∈ range (npm n), Dw n p * (2 * ∑ j ∈ range x, eo n x p j q + eo n x p x q) - ∑ p ∈ range (npm n), rb n x p q)| ≤ ∑ i ∈ range (NN n), rows n i
  refine (Finset.abs_sum_le_sum_abs _ _).trans (sum_le_sum fun i hi => ?_)
  --> i : ℕ;  hi : i ∈ range (NN n)
  --> ⊢ |∑ p ∈ range (npm n), Dw n p * (2 * ∑ j ∈ range i, eo n i p j q + eo n i p i q) - ∑ p ∈ range (npm n), rb n i p q| ≤ rows n i
  rw [rows, if_pos (mr hi), ← sum_sub_distrib]
  --> ⊢ |∑ x ∈ range (npm n), (Dw n x * (2 * ∑ j ∈ range i, eo n i x j q + eo n i x i q) - rb n i x q)| ≤ ∑ p ∈ range (npm n), erow n i p
  refine (Finset.abs_sum_le_sum_abs _ _).trans (sum_le_sum fun p hp => ?_)
  --> p : ℕ;  hp : p ∈ range (npm n)
  --> ⊢ |Dw n p * (2 * ∑ j ∈ range i, eo n i p j q + eo n i p i q) - rb n i p q| ≤ erow n i p
  rw [erow_eq]; /-> ⊢ … ≤ ∑ q ∈ range (6 + 2 * nc n), |Dw n p * (2 * ∑ j ∈ range i, eo n i p j q + eo n i p i q) - rb n i p q| -/ exact Finset.single_le_sum (f := fun q => |Dw n p*(2*∑ j ∈ range i, eo n i p j q+eo n i p i q)-rb n i p q|) (fun _ _ => abs_nonneg _) (Finset.mem_range.2 hq)
lemma tri (F : ℕ → ℕ → ℝ) (N) (h : ∀ i < N, ∀ j < N, F i j = F j i) : ∑ i ∈ range N, (2*∑ j ∈ range i, F i j+F i i) = ∑ i ∈ range N, ∑ j ∈ range N, F i j := by
  induction N with
  --> h : ∀ i < 0, ∀ j < 0, F i j = F j i
  --> ⊢ ∑ i ∈ range 0, (2 * ∑ j ∈ range i, F i j + F i i) = ∑ i ∈ range 0, ∑ j ∈ range 0, F i j
  | zero => simp
  | succ N ih =>
    --> ih : (∀ i < N, ∀ j < N, F i j = F j i) → ∑ i ∈ range N, (2 * ∑ j ∈ range i, F i j + F i i) = ∑ i ∈ range N, ∑ j ∈ range N, F i j
    --> h : ∀ i < N + 1, ∀ j < N + 1, F i j = F j i
    --> ⊢ ∑ i ∈ range (N + 1), (2 * ∑ j ∈ range i, F i j + F i i) = ∑ i ∈ range (N + 1), ∑ j ∈ range (N + 1), F i j
    rw [sum_range_succ, ih fun i a j b => h i (by omega) j (by omega)]; simp only [sum_range_succ, sum_add_distrib]
    --> ⊢ ∑ i ∈ range N, ∑ j ∈ range N, F i j + (2 * ∑ j ∈ range N, F N j + F N N) = ∑ i ∈ range N, ∑ j ∈ range N, F i j + ∑ j ∈ range N, F N j + (∑ x ∈ range N, F x N + F N N)
    rw [sum_congr rfl fun i hi => h i (Nat.lt_succ_of_lt (mr hi)) N (by omega)]; /-> ⊢ … = … + ((range N).sum (F N) + F N N) -/ ring
def nxt (k : Fin n) (a : ℕ) : Fin n := ⟨(k+a)%n, Nat.mod_lt _ k.pos⟩
abbrev Pe (n : ℕ) := Equiv.Perm (Fin n)
def DwZ (n p : ℕ) : ℤ := if n = 3 then (if pm n p 1 = 1 then 4 else -2) else n
structure GD (n : ℕ) where
  y : Pe n → ℤ
  P : ℕ → Pe n
  hn : 0 < n ∧ n < 4 := by decide
  hP : ∀ p < npm n, ∀ k, (P p k).val = pm n p k := by decide +kernel
  hY : ∀ R, ∑ Q, y (Q*R)*y Q = ∑ p ∈ range (npm n), if P p = R then DwZ n p else 0 := by decide +kernel
  hE : ∀ (P : Pe n) k, P (nxt k 1) = nxt (P k) 1 ∧ P (nxt k 2) = nxt (P k) 2 ∨ P (nxt k 1) = nxt (P k) 2 ∧ P (nxt k 2) = nxt (P k) 1 := by decide +kernel
  hN : 2 < nc n → ∀ k : Fin n, nxt k 1 ≠ nxt k 2 := by decide +kernel
def P02 : Pe 3 := Equiv.swap 0 2
def gd1 : GD 1 := {y := fun _ => 1, P := fun _ => 1}
def gd2 : GD 2 := {y := fun _ => 1, P := fun p => if p = 0 then 1 else Equiv.swap 0 1}
def gd3 : GD 3 := {y := fun P => (if P = 1 then 1 else 0)+(if P = P02 then 1 else 0)-(if P = P01 then 1 else 0)-(if P = P01*P02 then 1 else 0), P := fun p => [1,P02*P01,P01*P02,Equiv.swap 1 2,P01,P02].getD p 1}
def Sg (n i p : ℕ) : Mat n := .of fun k l => sg n i (pm n p k) (pm n p l)
def Cn (n i p : ℕ) : X n := fun k => zv (ce n i (pm n p k)-0.933)
def Gi (n i p : ℕ) : S n := G (Sg n i p) (Cn n i p)
@[simp] lemma pm0 (k : Fin n) : pm n 0 k = k := by simp [pm, Nat.mod_eq_of_lt k.2]
lemma NN_NT {i} (h : i < NN n) : i < NT n := by unfold NT; /-> ⊢ i < if n = 3 then NN n else NN n + N1 -/ split_ifs <;> omega
def om (c : ℕ) (k : Fin n) : Fin n → ℝ := if c = 2 then uw (nxt k 1)-uw (nxt k 2) else uw k
def Rc (c : ℕ) : Space := if c = 2 then 0 else if c = 1 then RB else RA
def VV (c : ℕ) (k : Fin n) : BF n := Co (om c k) (Rc c)
def RR (c : ℕ) (k : Fin n) : BF n := Ra (om c k) (Rc c)
lemma om_eq (c) (k l : Fin n) : wv n c k l = om c k l := by
  unfold wv om; /-> ⊢ (if c = 2 then (if ↑l = (↑k + 1) % n then 1 else 0) - if ↑l = (↑k + 2) % n then 1 else 0 else if ↑l = ↑k then 1 else 0) = (if c = 2 then uw (nxt k 1) - uw (nxt k 2) else uw k) l -/ by_cases h : c = 2 <;> simp [h, uw, Pi.single_apply, Fin.ext_iff, nxt]
def zL : ℝ →ₗ[ℝ] Space := LinearMap.toSpanSingleton ℝ _ (zv 1)
lemma zv_L (a) : zv a = zL a := by ext i; /-> i : Fin 3  ⊢ (zv a).ofLp i = (zL a).ofLp i -/ fin_cases i <;> simp [zL, zv]
lemma zv_in (a b) : ⟪zv a,zv b⟫ = a*b := by simp only [inn]; /-> ⊢ (zv a).ofLp 0 * (zv b).ofLp 0 + (zv a).ofLp 1 * (zv b).ofLp 1 + (zv a).ofLp 2 * (zv b).ofLp 2 = a * b -/ simp [zv]
def zz (d : Fin n → ℝ) : X n := fun k => zv (d k)
lemma Ln_zz (w d : Fin n → ℝ) : Ln w (zz d) = zv (w ⬝ᵥ d) := by simp [Ln_eq, zz, zv_L, dotProduct, ← map_smul]
lemma mv_zz (M : Mat n) (d) : mv M (zz d) = zz (M *ᵥ d) := funext fun _ => Ln_zz _ _
lemma qf_zz (M : Mat n) (d) : qf M (zz d) = d ⬝ᵥ M *ᵥ d := by rw [qf, mv_zz, dot_eq]; simp only [zz, zv_in]; /-> ⊢ ∑ i, d i * (M *ᵥ d) i = d ⬝ᵥ M *ᵥ d -/ rfl
lemma zz_add (a b : Fin n → ℝ) : zz a+zz b = zz (a+b) := by funext k; /-> k : Fin n  ⊢ (zz a + zz b) k = zz (a + b) k -/ simp [zz, zv_L]
lemma sv_zz (k : Fin n) : sv k = zz ((0.38:ℝ)•uw k) := by funext l; /-> l : Fin n  ⊢ sv k l = zz (0.38 • uw k) l -/ by_cases h : l = k <;> simp [sv, zz, zv_L, uw, h]
lemma zz_neg (a : Fin n → ℝ) : -zz a = zz (-a) := by funext k; /-> k : Fin n  ⊢ (-zz a) k = zz (-a) k -/ simp [zz, zv_L]
lemma dps {W : Mat n} (h : Wᵀ = W) (x y) : x ⬝ᵥ W *ᵥ y = (W *ᵥ x) ⬝ᵥ y := by rw [dotProduct_mulVec, ← mulVec_transpose, h]
lemma F0_eq (x) : F0 x = 2/√π*boys 0 x := by
  unfold F0 spi; split_ifs with h; /-> h : x < 1e-5  ⊢ 2 * (1 / √π) * boys 0 x = 2 / √π * boys 0 x -/ ring
  --> h : ¬x < 1e-5  ⊢ erf √x / √x = 2 / √π * boys 0 x
  have p : 0 < x := by linarith
  have := intervalIntegral.integral_comp_mul_left (a := 0) (b := 1) (fun t => rexp (-t^2)) (sqrt_pos.2 p).ne'
  --> this : ∫ (x_1 : ℝ) in 0..1, rexp (-(√x * x_1) ^ 2) = (√x)⁻¹ • ∫ (x : ℝ) in √x * 0..√x * 1, rexp (-x ^ 2)
  simp only [mul_pow, sq_sqrt p.le] at this
  --> this : ∫ (x_1 : ℝ) in 0..1, rexp (-(x * x_1 ^ 2)) = (√x)⁻¹ • ∫ (x : ℝ) in √x * 0..√x * 1, rexp (-x ^ 2)
  simp [boys, Numerics.erf, this]; ring
lemma couN_eq (v q) : couN v q = cou v q := by rw [couN, F0_eq, cou]
lemma radN_eq (v q) : radN v q = rad v q := by rw [radN, couN_eq, rad, spi]; /-> ⊢ (q + v / 2) * cou v q + √v * rexp (-(q / v)) * (1 / √π) = (q + v / 2) * cou v q + √v * rexp (-(q / v)) / √π -/ ring
@[simp] lemma sn0 : sn 0 = 1 := by simp [sn]
@[simp] lemma sn1 : sn 1 = -1 := by simp [sn]
def dv (n i p j : ℕ) : Fin n → ℝ := fun k => ed n i p j k
lemma Cn_sub (i p j) : Cn n i 0-Cn n j p = zz (dv n i p j) := by funext k; /-> k : Fin n  ⊢ (Cn n i 0 - Cn n j p) k = zz (dv n i p j) k -/ simp [Cn, zz, dv, ed, zv_L]
def MW (n i p j t : ℕ) := Mt (Sg n i 0+Sg n j p) (tnode n t)
lemma sr (f : ℕ → ℝ) : ∑ i ∈ range n, f i = ∑ i : Fin n, f i := Finset.sum_range f
section
variable (F : Facts) (g : GD n)
include g
lemma om_one {c} (h : c < nc n) (k : Fin n) : ∃ i, om c k i = 1 := by
  unfold om; split_ifs with e
  --> e : c = 2  ⊢ ∃ i, (uw (nxt k 1) - uw (nxt k 2)) i = 1
  exacts [⟨_, ew_one (g.hN (e ▸ h) k)⟩, ⟨_, uw_one k⟩]
lemma om_perm (c) (P : Pe n) (k) (x : X n) : ‖Ln (om c k) (x∘P)-Rc c‖ = ‖Ln (om c (P k)) x-Rc c‖ := by
  by_cases h : c = 2
  --> h : c = 2
  · rcases g.hE P k with e|e <;> simp only [om, Rc, h, if_true, Ln_sub, Function.comp, e.1, e.2, sub_zero, norm_sub_rev]
  --> h : ¬c = 2
  · simp [om, h]
lemma VV_act {c} (h : c < nc n) (P : Pe n) (k f f') : VV c (P k) (act P f) (act P f') = VV c k f f' :=
  (Co_hi (om_one g h _).choose_spec _ _ _).perm (Co_hi (om_one g h _).choose_spec _ _ _) P fun x => by rw [om_perm g]; /-> ⊢ 1 / ‖(Ln (om c (P k))) x - Rc c‖ * (((act P) f) x * ((act P) f') x) = 1 / ‖(Ln (om c (P k))) x - Rc c‖ * (f (x ∘ ⇑P) * f' (x ∘ ⇑P)) -/ rfl
lemma RR_act (c) (P : Pe n) (k f f') : RR c (P k) (act P f) (act P f') = RR c k f f' :=
  (Ra_hi _ _ _).perm (Ra_hi _ _ _) P fun x => by rw [om_perm g]; /-> ⊢ ‖(Ln (om c (P k))) x - Rc c‖ * (((act P) f) x * ((act P) f') x) = ‖(Ln (om c (P k))) x - Rc c‖ * (f (x ∘ ⇑P) * f' (x ∘ ⇑P)) -/ rfl
lemma Sg_sub {p} (hp : p < npm n) (i) : Sg n i p = (Sg n i 0).submatrix (g.P p) (g.P p) := by ext k l; /-> k l : Fin n  ⊢ Sg n i p k l = submatrix (Sg n i 0) (⇑(g.P p)) (⇑(g.P p)) k l -/ simp [Sg, ← g.hP p hp]
lemma MW_inv (i p j t) : (MW n i p j t).det⁻¹ = eDt n i p j t ∧ ∀ k l, (MW n i p j t)⁻¹ k l = eW n i p j t k l := by
  have e : MW n i p j t = .of fun k l => eM n i p j t k l := by
    ext k l; /-> k l : Fin n  ⊢ MW n i p j t k l = of (fun k l => eM n i p j t ↑k ↑l) k l -/ by_cases h : k = l <;> simp [MW, Mt, Sg, eM, h, Fin.val_inj]
  have a (k l : Fin n) : (MW n i p j t).adjugate k l = eAd n i p j t k l := by
    rw [e]; obtain ⟨a,b⟩ := g.hn; interval_cases n
    --> g : GD 1;  e : MW 1 i p j t = of fun k l => eM 1 i p j t ↑k ↑l;  k l : Fin 1;  a : 0 < 1;  b : 1 < 4
    --> ⊢ (of fun k l => eM 1 i p j t ↑k ↑l).adjugate k l = eAd 1 i p j t ↑k ↑l
    · simp [eAd, Subsingleton.elim k l]
    --> g : GD 2;  e : MW 2 i p j t = of fun k l => eM 2 i p j t ↑k ↑l;  k l : Fin 2;  a : 0 < 2;  b : 2 < 4
    --> ⊢ (of fun k l => eM 2 i p j t ↑k ↑l).adjugate k l = eAd 2 i p j t ↑k ↑l
    · rw [adjugate_fin_two]; /-> ⊢ !![of (fun k l => eM 2 i p j t ↑k ↑l) 1 1, -of (fun k l => eM 2 i p j t ↑k ↑l) 0 1; -of (fun k l => eM 2 i p j t ↑k ↑l) 1 0, of (fun k l => eM 2 i p j t ↑k ↑l) 0 0] k l = eAd 2 i p j t ↑k ↑l -/ fin_cases k <;> fin_cases l <;> simp [eAd]
    --> g : GD 3;  e : MW 3 i p j t = of fun k l => eM 3 i p j t ↑k ↑l;  k l : Fin 3;  a : 0 < 3;  b : 3 < 4
    --> ⊢ (of fun k l => eM 3 i p j t ↑k ↑l).adjugate k l = eAd 3 i p j t ↑k ↑l
    · rw [adjugate_fin_three]; fin_cases k <;> fin_cases l <;> simp [eAd] <;> ring
  have d : (MW n i p j t).det⁻¹ = eDt n i p j t := by
    rw [det_eq_sum_mul_adjugate_row _ ⟨0,g.hn.1⟩, eDt, sr]; simp only [a]; /-> ⊢ (∑ x, MW n i p j t ⟨0, ⋯⟩ x * eAd n i p j t (↑x) 0)⁻¹ = 1 / ∑ i_1, eM n i p j t 0 ↑i_1 * eAd n i p j t (↑i_1) 0 -/ simp [e]
  exact ⟨d, fun k l => by simp [Matrix.inv_def, d, a, eW]⟩
lemma ev_eq (i p j t) (k : Fin n) : ev n i p j t k = ((MW n i p j t)⁻¹ *ᵥ dv n i p j) k := by simp only [ev, sr, ← (MW_inv g i p j t).2]; /-> ⊢ ∑ x, (MW n i p j t)⁻¹ k x * ed n i p j ↑x = ((MW n i p j t)⁻¹ *ᵥ dv n i p j) k -/ rfl
def Yk (f : Fin n → S n) (k : Fin n) : S n := ∑ P, (g.y P:ℝ)•act P (f (P⁻¹ k))
def Y : S n →ₗ[ℝ] S n := ∑ P, (g.y P:ℝ)•act P
lemma Y_eq (f) : Y g f = ∑ P, (g.y P:ℝ)•act P f := by simp [Y]
lemma Yk_const (f k) : Yk g (fun _ => f) k = Y g f := (Y_eq g f).symm
lemma Yk_form (B : Fin n → BF n) (hB : ∀ (P : Pe n) k f f', B (P k) (act P f) (act P f') = B k f f') (f f') :
    ∑ k, B k (Yk g f k) (Yk g f' k) = ∑ p ∈ range (npm n), Dw n p*∑ k, B k (f k) (act (g.P p)⁻¹ (f' (g.P p k))) := by
  obtain ⟨T,hT⟩ : ∃ T : Pe n → ℝ, ∀ R, T R = ∑ k, B k (f k) (act R⁻¹ (f' (R k))) := ⟨_, fun _ => rfl⟩
  calc _ = ∑ Q, ∑ R, ((g.y (Q*R)*g.y Q:ℤ):ℝ)*T R := by
        simp only [Yk, map_sum, LinearMap.sum_apply, map_smul, LinearMap.smul_apply, smul_eq_mul, mul_sum]
        --> ⊢ ∑ k, ∑ x, ∑ i, ↑(g.y x) * (↑(g.y i) * ((B k) ((act i) (f (i⁻¹ k)))) ((act x) (f' (x⁻¹ k)))) = …
        rw [sum_comm]; refine sum_congr rfl fun Q _ => ?_
        --> Q : Pe n;  x✝ : Q ∈ univ
        --> ⊢ ∑ x, ∑ i, ↑(g.y Q) * (↑(g.y i) * ((B x) ((act i) (f (i⁻¹ x)))) ((act Q) (f' (Q⁻¹ x)))) = ∑ R, ↑(g.y (Q * R) * g.y Q) * T R
        rw [sum_comm, ← Equiv.sum_comp (Equiv.mulLeft Q)]; refine sum_congr rfl fun R _ => ?_
        --> R : Pe n;  x✝ : R ∈ univ
        --> ⊢ ∑ x, ↑(g.y Q) * (↑(g.y ((Equiv.mulLeft Q) R)) * ((B x) ((act ((Equiv.mulLeft Q) R)) (f (((Equiv.mulLeft Q) R)⁻¹ x)))) ((act Q) (f' (Q⁻¹ x)))) = ↑(g.y (Q * R) * g.y Q) * T R
        rw [hT, mul_sum, ← Equiv.sum_comp (Q*R)]; refine sum_congr rfl fun k _ => ?_
        --> k : Fin n;  x✝ : k ∈ univ
        --> ⊢ ↑(g.y Q) * (↑(g.y ((Equiv.mulLeft Q) R)) * ((B ((Q * R) k)) ((act ((Equiv.mulLeft Q) R)) (f (((Equiv.mulLeft Q) R)⁻¹ ((Q * R) k))))) ((act Q) (f' (Q⁻¹ ((Q * R) k))))) = ↑(g.y (Q * R) * g.y Q) * ((B k) (f k)) ((act R⁻¹) (f' (R k)))
        rw [← hB (Q*R) k, act_mul]; simp; /-> ⊢ ↑(g.y Q) * (↑(g.y (Q * R)) * ((B (Q (R k))) ((act (Q * R)) (f k))) ((act Q) (f' (R k)))) = ↑(g.y (Q * R)) * ↑(g.y Q) * ((B (Q (R k))) ((act (Q * R)) (f k))) ((act Q) (f' (R k))) -/ ring
    _ = _ := by
      rw [sum_comm]; simp only [← sum_mul, ← Int.cast_sum, g.hY, ← hT]
      --> ⊢ ∑ x, ↑(∑ p ∈ range (npm n), if g.P p = x then DwZ n p else 0) * T x = ∑ x ∈ range (npm n), Dw n x * T (g.P x)
      push_cast; simp only [sum_mul]; rw [sum_comm]; refine sum_congr rfl fun p _ => ?_
      --> p : ℕ;  x✝ : p ∈ range (npm n)
      --> ⊢ ∑ x, (if g.P p = x then ↑(DwZ n p) else 0) * T x = Dw n p * T (g.P p)
      rw [show (DwZ n p:ℝ) = Dw n p by simp [Dw, DwZ]]; /-> ⊢ ∑ x, (if g.P p = x then Dw n p else 0) * T x = Dw n p * T (g.P p) -/ simp
include F
lemma Sg_pd0 {i} (hi : i < NT n) : (Sg n i 0).PosDef := by
  have n3 := g.hn
  --> n3 : 0 < n ∧ n < 4
  obtain ⟨m,e⟩ : ∃ m, m+1 = n := ⟨n-1, by omega⟩
  have := fa1 F m (by omega) i; rw [e] at this
  --> this : i < NT n → (psd n fun k l => sg n i k l - if k = l then 1e-18 else 0) ∧ ∀ k < n, ∀ l < n, sg n i k l = sg n i l k
  obtain ⟨a,b⟩ := this hi
  --> a : psd n fun k l => sg n i k l - if k = l then 1e-18 else 0
  --> b : ∀ k < n, ∀ l < n, sg n i k l = sg n i l k
  refine .of_dotProduct_mulVec_pos (by ext k l; simpa [Sg] using b _ l.2 _ k.2) fun x hx => ?_
  --> x : Fin n → ℝ;  hx : x ≠ 0  ⊢ 0 < star x ⬝ᵥ Sg n i 0 *ᵥ x
  have a := a fun k => if h : k < n then x ⟨k,h⟩ else 0
  --> a : 0 ≤ ∑ i_1 ∈ range n, ∑ j ∈ range n, (if h : i_1 < n then x ⟨i_1, h⟩ else 0) * (fun k l => …) i_1 j * if h : j < n then x ⟨j, h⟩ else 0
  have p : 0 < ∑ k, x k*0.000000000000000001*x k := by
    obtain ⟨k,hk⟩ := Function.ne_iff.1 hx
    --> k : Fin n;  hk : x k ≠ 0 k
    exact Finset.sum_pos' (fun k _ => by nlinarith [sq_nonneg (x k)]) ⟨k, by simp, by nlinarith [mul_self_pos.2 hk]⟩
  simp [sr, mul_sub, sub_mul, Fin.val_inj] at a
  --> a : ∑ x_1, x x_1 * 1e-18 * x x_1 ≤ ∑ x_1, ∑ x_2, x x_1 * sg n i ↑x_1 ↑x_2 * x x_2
  simpa [Sg, dotProduct, mulVec, mul_sum, mul_assoc] using p.trans_le a
section
variable {i p j : ℕ} (hi : i < NT n) (hp : p < npm n) (hj : j < NT n)
include hp hj
lemma Sg_pd : (Sg n j p).PosDef := Sg_sub g hp j ▸ (Sg_pd0 F g hj).submatrix (g.P p).injective
lemma Gi_act : act (g.P p)⁻¹ (Gi n j 0) = Gi n j p := by
  rw [Gi, act_G (Sg_pd0 F g hj), ← Sg_sub g hp, Gi]; congr 1; funext k; /-> k : Fin n  ⊢ (Cn n j 0 ∘ ⇑(g.P p)) k = Cn n j p k -/ simp [Cn, ← g.hP p hp]
include hi
lemma prims {t} (ht : t < KT n) : let H := fun a b => Ht (tnode n t) a b (Gi n i 0) (Gi n j p); let Q := fun q => eh n i p j t*eQ n i p j t q
    H 0 0 = Q 0 ∧ H 1 0 = Q 1 ∧ H 2 0 = Q 2 ∧ H 0 1 = Q 3 ∧ H 1 1 = Q 4 ∧ H 0 2 = Q 5 := by
  have t0 := (((fa0 F).2 n g.hn.2).2.2.2.2.1 t ht).1
  --> t0 : 0 ≤ tnode n t
  have A := Sg_pd0 F g hi
  --> A : PosDef (Sg n i 0)
  have B := Sg_pd F g hp hj
  --> B : PosDef (Sg n j p)
  have P : (MW n i p j t).PosDef := Mt_pd (A.add B) t0
  simp only [Gi, Ht_sh t0, sh_G B, Ht0 A B t0, Ht1 A B t0, Ht2 A B t0, ← sub_add, Cn_sub, sv_zz, zz_neg, zz_add, ← neg_smul, ← MW.eq_1]
  obtain ⟨hD,hW⟩ := MW_inv g i p j t
  --> hD : (det (MW n i p j t))⁻¹ = eDt n i p j t
  --> hW : ∀ (k l : Fin n), (MW n i p j t)⁻¹ k l = eW n i p j t ↑k ↑l  ⊢ (long)
  have hv := ev_eq g i p j t
  --> hv : ∀ (k : Fin n), ev n i p j t ↑k = ((MW n i p j t)⁻¹ *ᵥ dv n i p j) k  ⊢ (long)
  have sy := pdT P.inv
  --> sy : (MW n i p j t)⁻¹ᵀ = (MW n i p j t)⁻¹  ⊢ (long)
  have E0 : h0 (MW n i p j t) (zz (dv n i p j)) = eh n i p j t := by
    rw [h0, qf_zz, eh, sr, ← hD, sqrt_inv, pow_succ, sq_sqrt P.det_pos.le]; simp only [hv, dotProduct, dv]; /-> ⊢ rexp (-∑ i_1, ed n i p j ↑i_1 * ((MW n i p j t)⁻¹ *ᵥ dv n i p j) i_1) / (det (MW n i p j t) * √(det (MW n i p j t))) = rexp (-∑ x, ed n i p j ↑x * ((MW n i p j t)⁻¹ *ᵥ dv n i p j) x) * (√(det (MW n i p j t)))⁻¹ * (det (MW n i p j t))⁻¹ -/ ring
  generalize MW n i p j t = M at *
  --> M : Mat n;  P : PosDef M;  hD : (det M)⁻¹ = eDt n i p j t
  --> hW : ∀ (k l : Fin n), M⁻¹ k l = eW n i p j t ↑k ↑l
  --> hv : ∀ (k : Fin n), ev n i p j t ↑k = (M⁻¹ *ᵥ dv n i p j) k;  sy : M⁻¹ᵀ = M⁻¹
  --> E0 : h0 M (zz (dv n i p j)) = eh n i p j t  ⊢ (long)
  generalize dv n i p j = d at *
  --> d : Fin n → ℝ;  hv : ∀ (k : Fin n), ev n i p j t ↑k = (M⁻¹ *ᵥ d) k;  E0 : h0 M (zz d) = eh n i p j t
  --> ⊢ (long)
  have E1 (d) (s : ℝ) (k) : h0 M (zz (d+s•uw k)) = h0 M (zz d)*rexp (-2*s*(M⁻¹ *ᵥ d) k-s^2*M⁻¹ k k) := by
    rw [h0, h0, div_mul_eq_mul_div, ← Real.exp_add, qf_zz, qf_zz, mulVec_add, dotProduct_add, dps sy _ (s•_)]; congr 2
    --> ⊢ -((d + s • uw k) ⬝ᵥ M⁻¹ *ᵥ d + M⁻¹ *ᵥ (d + s • uw k) ⬝ᵥ s • uw k) = -(d ⬝ᵥ M⁻¹ *ᵥ d) + …
    simp [uw, mulVec_add, mulVec_smul]; /-> ⊢ -(s * ((M⁻¹ *ᵥ d) k + s * M⁻¹ k k)) + (-(s * (M⁻¹ *ᵥ d) k) + -(d ⬝ᵥ M⁻¹ *ᵥ d)) = -(d ⬝ᵥ M⁻¹ *ᵥ d) + (-(2 * s * (M⁻¹ *ᵥ d) k) - s ^ 2 * M⁻¹ k k) -/ ring
  generalize M⁻¹ = W at *
  --> W : Mat n;  hW : ∀ (k l : Fin n), W k l = eW n i p j t ↑k ↑l;  sy : Wᵀ = W
  --> hv : ∀ (k : Fin n), ev n i p j t ↑k = (W *ᵥ d) k
  --> E1 : ∀ (d : Fin n → ℝ) (s : ℝ) (k : Fin n), h0 M (zz (d + s • uw k)) = h0 M (zz d) * rexp (-2 * s * (W *ᵥ d) k - s ^ 2 * W k k)
  --> ⊢ (long)
  have s2 (k l) : W k l = W l k := congrFun₂ sy l k
  have hu (k : Fin n) : eu n i p j t k = (W *ᵥ W *ᵥ d) k := by simp only [eu, sr, hv, ← hW]; /-> ⊢ ∑ x, W k x * (W *ᵥ d) x = (W *ᵥ W *ᵥ d) k -/ rfl
  have h2 (k : Fin n) : eW2 n i p j t k = (W*W) k k := by simp only [eW2, sr, ← hW, Matrix.mul_apply, s2 _ k]
  have B0 : b1 W (zz d) = eb n i p j t := by rw [b1, qf_zz, ← mulVec_mulVec, dps sy]; simp only [eb, sr, hv, ← hW]; /-> ⊢ 3 * trace W - 2 * W *ᵥ d ⬝ᵥ W *ᵥ d = 3 * ∑ x, W x x - 2 * ∑ x, (W *ᵥ d) x * (W *ᵥ d) x -/ rfl
  have B1 (s : ℝ) (k) : b1 W (zz (d+s•uw k)) = eb n i p j t-4*s*eu n i p j t k-2*s^2*eW2 n i p j t k := by
    rw [← B0, hu, h2, b1, b1, qf_zz, qf_zz, mulVec_add, dotProduct_add, dps (by simp [sy]) _ (s•_)]
    --> ⊢ 3 * trace W - 2 * ((d + s • uw k) ⬝ᵥ (W * W) *ᵥ d + (W * W) *ᵥ (d + s • uw k) ⬝ᵥ s • uw k) = 3 * trace W - 2 * d ⬝ᵥ (W * W) *ᵥ d - 4 * s * (W *ᵥ W *ᵥ d) k - 2 * s ^ 2 * (W * W) k k
    simp [uw, mulVec_add, mulVec_smul]; /-> ⊢ 3 * trace W - 2 * (d ⬝ᵥ (W * W) *ᵥ d + s * ((W * W) *ᵥ d) k + s * (((W * W) *ᵥ d) k + s * (W * W) k k)) = 3 * trace W - 2 * d ⬝ᵥ (W * W) *ᵥ d - 4 * s * ((W * W) *ᵥ d) k - 2 * s ^ 2 * (W * W) k k -/ ring
  have X0 (k : Fin n) : rexp (-2*0.38*(W *ᵥ d) k-0.38^2*W k k) = eE n i p j t k 0 := by rw [eE, sig, sn0, hv, hW]; congr 1; /-> ⊢ -2 * 0.38 * (W *ᵥ d) k - 0.38 ^ 2 * eW n i p j t ↑k ↑k = 1 * 0.38 * (W *ᵥ d) k * -2 - 0.1444 * eW n i p j t ↑k ↑k -/ ring
  have X1 (k : Fin n) : rexp (-2*(-0.38)*(W *ᵥ d) k-(-0.38)^2*W k k) = eE n i p j t k 1 := by rw [eE, sig, sn1, hv, hW]; congr 1; /-> ⊢ -2 * -0.38 * (W *ᵥ d) k - (-0.38) ^ 2 * eW n i p j t ↑k ↑k = -1 * 0.38 * (W *ᵥ d) k * -2 - 0.1444 * eW n i p j t ↑k ↑k -/ ring
  have X2 (s r : ℝ) (k l) : -2*s*(W *ᵥ (d+r•uw k)) l-s^2*W l l = (-2*s*(W *ᵥ d) l-s^2*W l l)+(-2*s*r)*W k l := by simp [uw, mulVec_add, mulVec_smul, s2 l k]; /-> ⊢ -(2 * s * ((W *ᵥ d) l + r * W k l)) - s ^ 2 * W l l = -(2 * s * (W *ᵥ d) l) - s ^ 2 * W l l + -(2 * s * r * W k l) -/ ring
  simp only [E1, E0, B1, B0, X2, Real.exp_add, X0, X1, eQ, Nat.reduceEqDiff, if_true, if_false, one_ne_zero, OfNat.ofNat_ne_zero, OfNat.ofNat_ne_one, mul_one, true_and]
  refine ⟨?_,?_,?_,?_⟩
  --> ⊢ eh n i p j t * b2 W (zz d) = eh n i p j t * (eb n i p j t * eb n i p j t + 6 * ∑ k ∈ range n, eW2 n i p j t k - 8 * ∑ k ∈ range n, ev n i p j t k * eu n i p j t k)
  · rw [b2, B0, qf_zz, ← mulVec_mulVec, ← mulVec_mulVec, dps sy, sq]; simp only [sr, hv, hu, h2]; /-> ⊢ eh n i p j t * (eb n i p j t * eb n i p j t + 6 * (W * W).trace - 8 * W *ᵥ d ⬝ᵥ W *ᵥ W *ᵥ d) = eh n i p j t * (eb n i p j t * eb n i p j t + 6 * ∑ x, (W * W) x x - 8 * ∑ x, (W *ᵥ d) x * (W *ᵥ W *ᵥ d) x) -/ rfl
  --> ⊢ ∑ x, 1 / 2 * (eh n i p j t * eE n i p j t (↑x) 0 + eh n i p j t * eE n i p j t (↑x) 1) = eh n i p j t * eA n i p j t
  · simp only [eA, sr, mul_sum]; congr! 1; /-> x✝ : Fin n;  a✝ : x✝ ∈ univ  ⊢ 1 / 2 * (eh n i p j t * eE n i p j t (↑x✝) 0 + eh n i p j t * eE n i p j t (↑x✝) 1) = eh n i p j t * (0.5 * (eE n i p j t (↑x✝) 0 + eE n i p j t (↑x✝) 1)) -/ ring
  · simp only [eA, sr, mul_sum, ← sum_sub_distrib]; congr! 1; /-> x✝ : Fin n;  a✝ : x✝ ∈ univ  ⊢ (long) -/ ring
  · rw [tri _ _ fun k a l b => by simp only [eX, xx, ← hW ⟨k,a⟩ ⟨l,b⟩, ← hW ⟨l,b⟩ ⟨k,a⟩, s2 ⟨k,a⟩]; /-> k : ℕ;  a : k < n;  l : ℕ;  b : l < n  ⊢ (long) -/ ring]
    simp only [sr, mul_sum, ← sum_add_distrib]; refine sum_congr rfl fun k _ => sum_congr rfl fun l _ => ?_
    --> k : Fin n;  x✝¹ : k ∈ univ;  l : Fin n;  x✝ : l ∈ univ  ⊢ (long)
    rw [eX, xx, ← hW, div_eq_mul_inv _ (rexp _), ← Real.exp_neg]; ring_nf
lemma prim0 : ip (Gi n i 0) (Gi n j p) = eh n i p j 0 ∧ kin (Gi n i 0) (Gi n j p) = eh n i p j 0*eb n i p j 0 ∧ ac (Gi n i 0) (Gi n j p) = eh n i p j 0*eA n i p j 0 := by
  obtain ⟨-,a,b,-⟩ := (fa0 F).2 n g.hn.2
  --> a : 0 < KT n;  b : tnode n 0 = 0
  have := prims F g hi hp hj a
  --> this : have H := fun a b => ((Ht (tnode n 0) a b) (Gi n i 0)) (Gi n j p); have Q := fun q => eh n i p j 0 * eQ n i p j 0 q; H 0 0 = Q 0 ∧ H 1 0 = Q 1 ∧ H 2 0 = Q 2 ∧ H 0 1 = Q 3 ∧ H 1 1 = Q 4 ∧ H 0 2 = Q 5
  simp only [b] at this; /-> this : ((Ht 0 0 0) (Gi n i 0)) (Gi n j p) = eh n i p j 0 * eQ n i p j 0 0 ∧ ((Ht 0 1 0) (Gi n i 0)) (Gi n j p) = eh n i p j 0 * eQ n i p j 0 1 ∧ ((Ht 0 2 0) (Gi n i 0)) (Gi n j p) = eh n i p j 0 * eQ n i p j 0 2 ∧ ((Ht 0 0 1) (Gi n i 0)) (Gi n j p) = eh n i p j 0 * eQ n i p j 0 3 ∧ ((Ht 0 1 1) (Gi n i 0)) (Gi n j p) = eh n i p j 0 * eQ n i p j 0 4 ∧ ((Ht 0 0 2) (Gi n i 0)) (Gi n j p) = eh n i p j 0 * eQ n i p j 0 5 -/ simp [ip_Ht, kin_Ht, ac_Ht, this, eQ]
lemma primV {c} (hc : c < nc n) (k : Fin n) : VV c k (Gi n i 0) (Gi n j p) = eh n i p j 0*eV n i p j c k ∧ RR c k (Gi n i 0) (Gi n j p) = eh n i p j 0*eR n i p j c k := by
  have A := Sg_pd0 F g hi
  --> A : PosDef (Sg n i 0)
  have B := Sg_pd F g hp hj
  --> B : PosDef (Sg n j p)
  have hM : MW n i p j 0 = Sg n i 0+Sg n j p := by rw [MW, ((fa0 F).2 n g.hn.2).2.2.1, Mt0]
  have s (i p) (l : Fin n) : SW n i p c k l = (Sg n i p *ᵥ om c k) l := by simp only [SW, sr, om_eq]; /-> ⊢ ∑ x, sg n i (pm n p ↑l) (pm n p ↑x) * om c k x = (Sg n i p *ᵥ om c k) l -/ rfl
  rw [← (prim0 F g hi hp hj).1, show eR n i p j c k = rad (evr n i p j c k) (emu n i p j c k) by rw [← radN_eq, eR, radN, eV, couN, esv]; ring, show eV n i p j c k = _ from couN_eq _ _]
  --> ⊢ ((VV c k) (Gi n i 0)) (Gi n j p) = (ip (Gi n i 0)) (Gi n j p) * cou (evr n i p j c ↑k) (emu n i p j c ↑k) ∧ ((RR c k) (Gi n i 0)) (Gi n j p) = (ip (Gi n i 0)) (Gi n j p) * rad (evr n i p j c ↑k) (emu n i p j c ↑k)
  refine CRG A B _ _ (om_one g hc k).choose_spec _ ?_ ?_
  --> ⊢ evr n i p j c ↑k = om c k ⬝ᵥ (Sg n i 0 * (Sg n i 0 + Sg n j p)⁻¹ * Sg n j p) *ᵥ om c k
  · rw [← mulVec_mulVec, ← mulVec_mulVec, dps (pdT A), ← hM]; simp only [evr, sr, s, ← (MW_inv g i p j 0).2]; /-> ⊢ ∑ x, (Sg n i 0 *ᵥ om c k) x * ∑ x_1, (MW n i p j 0)⁻¹ x x_1 * (Sg n j p *ᵥ om c k) x_1 = Sg n i 0 *ᵥ om c k ⬝ᵥ (MW n i p j 0)⁻¹ *ᵥ Sg n j p *ᵥ om c k -/ rfl
  --> ⊢ emu n i p j c ↑k = ‖(Ln (om c k)) (Cn n j p + (mv (Sg n j p * (Sg n i 0 + Sg n j p)⁻¹)) (Cn n i 0 - Cn n j p)) - Rc c‖ ^ 2
  · have : Ln (om c k) (Cn n j p)-Rc c = zv (CW n j p c k) := by
      simp only [CW, sr, om_eq]; by_cases h : c = 2
      --> h : c = 2
      --> ⊢ (Ln (om c k)) (Cn n j p) - Rc c = zv (∑ x, om c k x * ce n j (pm n p ↑x) - if c = 1 then 2.8 else 0)
      · simp only [om, h, if_true, Ln_sub]; /-> ⊢ Cn n j p (nxt k 1) - Cn n j p (nxt k 2) - Rc 2 = zv (∑ x, (uw (nxt k 1) - uw (nxt k 2)) x * ce n j (pm n p ↑x) - if 2 = 1 then 2.8 else 0) -/ simp [Rc, Cn, zv_L, uw, Pi.single_apply, sub_mul]
      --> h : ¬c = 2
      --> ⊢ (Ln (om c k)) (Cn n j p) - Rc c = zv (∑ x, om c k x * ce n j (pm n p ↑x) - if c = 1 then 2.8 else 0)
      · simp only [om, h, if_false, Ln_uw, Rc]; split_ifs <;> simp only [Cn, RA, RB, zv_L, ← map_sub] <;> congr 1 <;> simp [uw, Pi.single_apply]; /-> h✝ : c = 1  ⊢ ce n j (pm n p ↑k) - 0.933 - 1.867 = ce n j (pm n p ↑k) - 2.8 -/ ring
    rw [Cn_sub, mv_zz, map_add, add_sub_right_comm, this, Ln_zz, ← mulVec_mulVec, dps (pdT B), zv_L, zv_L, ← map_add, ← zv_L, ← real_inner_self_eq_norm_sq, zv_in, ← sq, ← hM]
    --> ⊢ emu n i p j c ↑k = (CW n j p c ↑k + Sg n j p *ᵥ om c k ⬝ᵥ (MW n i p j 0)⁻¹ *ᵥ dv n i p j) ^ 2
    simp only [emu, sr, s, ev_eq g]; /-> ⊢ (CW n j p c ↑k + ∑ x, (Sg n j p *ᵥ om c k) x * ((MW n i p j 0)⁻¹ *ᵥ dv n i p j) x) ^ 2 = … -/ rfl
end
omit F g in
def LC (n : ℕ) (c : ℕ → ℝ) : S n := ∑ i ∈ range (NN n), c i•Gi n i 0
lemma Y_form (B : BF n) (hB : ∀ P f f', B (act P f) (act P f') = B f f') (i) {j} (hj : j < NT n) : B (Y g (Gi n i 0)) (Y g (Gi n j 0)) = ∑ p ∈ range (npm n), Dw n p*B (Gi n i 0) (Gi n j p) := by
  have := Yk_form g (fun _ => B) (fun P _ => hB P) (fun _ => Gi n i 0) (fun _ => Gi n j 0)
  --> this : ∑ k, (B (Yk g (fun x => Gi n i 0) k)) (Yk g (fun x => Gi n j 0) k) = ∑ p ∈ range (npm n), Dw n p * ∑ k, (B (Gi n i 0)) ((act (g.P p)⁻¹) (Gi n j 0))
  simp [Yk_const, mul_left_comm _ (n:ℝ), ← mul_sum, g.hn.1.ne'] at this
  --> this : (B ((Y g) (Gi n i 0))) ((Y g) (Gi n j 0)) = ∑ i_1 ∈ range (npm n), Dw n i_1 * (B (Gi n i 0)) ((act (g.P i_1)⁻¹) (Gi n j 0))
  exact this.trans (sum_congr rfl fun p hp => by rw [Gi_act F g (mr hp) hj])
lemma repk (B : Fin n → BF n) (hB : ∀ (P : Pe n) k f f', B (P k) (act P f) (act P f') = B k f f') (sy : ∀ k f f', B k f f' = B k f' f) (c d : ℕ → ℕ → ℝ) :
    Rep n (fun i p j => ∑ k : Fin n, (c k i*d (pm n p k) j+d k i*c (pm n p k) j)/2*B k (Gi n i 0) (Gi n j p)) (∑ k, B k (Yk g (fun k => LC n (c k)) k) (Yk g (fun k => LC n (d k)) k)) := by
  obtain ⟨T,hT⟩ : ∃ T : (ℕ → ℕ → ℝ) → (ℕ → ℕ → ℝ) → ℕ → ℕ → ℝ, ∀ c d i j, T c d i j = ∑ k, B k (Yk g (fun k => c k i•Gi n i 0) k) (Yk g (fun k => d k j•Gi n j 0) k) := ⟨_, fun _ _ _ _ => rfl⟩
  have s (i j) : T d c i j = T c d j i := by simp only [hT]; /-> ⊢ ∑ k, ((B k) (Yk g (fun k => d (↑k) i • Gi n i 0) k)) (Yk g (fun k => c (↑k) j • Gi n j 0) k) = ∑ k, ((B k) (Yk g (fun k => c (↑k) j • Gi n j 0) k)) (Yk g (fun k => d (↑k) i • Gi n i 0) k) -/ exact sum_congr rfl fun _ _ => sy _ _ _
  have e (i j) (hj : j < NN n) : (T c d i j+T c d j i)/2 = ∑ p ∈ range (npm n), Dw n p*∑ k : Fin n, (c k i*d (pm n p k) j+d k i*c (pm n p k) j)/2*B k (Gi n i 0) (Gi n j p) := by
    rw [← s i j]; simp only [hT, Yk_form g B hB, mul_sum, ← sum_add_distrib (s := range _)]
    --> ⊢ (∑ x ∈ range (npm n), (∑ i_1, Dw n x * ((B i_1) (c (↑i_1) i • Gi n i 0)) ((act (g.P x)⁻¹) (d (↑((g.P x) i_1)) j • Gi n j 0)) + ∑ i_1, Dw n x * ((B i_1) (d (↑i_1) i • Gi n i 0)) ((act (g.P x)⁻¹) (c (↑((g.P x) i_1)) j • Gi n j 0)))) / 2 = ∑ x ∈ range (npm n), ∑ i_1, Dw n x * ((c (↑i_1) i * d (pm n x ↑i_1) j + d (↑i_1) i * c (pm n x ↑i_1) j) / 2 * ((B i_1) (Gi n i 0)) (Gi n j x))
    simp only [← sum_add_distrib, Finset.sum_div]
    --> ⊢ ∑ x ∈ range (npm n), ∑ i_1, (… + …) / 2 = …
    refine sum_congr rfl fun p hp => sum_congr rfl fun k _ => ?_
    --> p : ℕ;  hp : p ∈ range (npm n);  k : Fin n;  x✝ : k ∈ univ
    --> ⊢ (Dw n p * ((B k) (c (↑k) i • Gi n i 0)) ((act (g.P p)⁻¹) (d (↑((g.P p) k)) j • Gi n j 0)) + Dw n p * ((B k) (d (↑k) i • Gi n i 0)) ((act (g.P p)⁻¹) (c (↑((g.P p) k)) j • Gi n j 0))) / 2 = Dw n p * ((c (↑k) i * d (pm n p ↑k) j + d (↑k) i * c (pm n p ↑k) j) / 2 * ((B k) (Gi n i 0)) (Gi n j p))
    simp [Gi_act F g (mr hp) (NN_NT hj), g.hP p (mr hp)]; /-> ⊢ (Dw n p * (d (pm n p ↑k) j * (c (↑k) i * ((B k) (Gi n i 0)) (Gi n j p))) + Dw n p * (c (pm n p ↑k) j * (d (↑k) i * ((B k) (Gi n i 0)) (Gi n j p)))) / 2 = … -/ ring
  have y (c : ℕ → ℕ → ℝ) (k) : Yk g (fun k => LC n (c k)) k = ∑ i ∈ range (NN n), Yk g (fun k => c k i•Gi n i 0) k := by simp only [Yk, LC, map_sum, Finset.smul_sum]; /-> ⊢ ∑ x, ∑ x_1 ∈ range (NN n), ↑(g.y x) • (act x) (c (↑(x⁻¹ k)) x_1 • Gi n x_1 0) = ∑ i ∈ range (NN n), ∑ x, ↑(g.y x) • (act x) (c (↑(x⁻¹ k)) i • Gi n i 0) -/ exact sum_comm
  refine Eq.trans (sum_congr rfl fun i hi => ?_) ((tri (fun i j => (T c d i j+T c d j i)/2) _ (by intros; ring)).trans ?_)
  --> i : ℕ;  hi : i ∈ range (NN n)
  --> ⊢ ∑ p ∈ range (npm n), Dw n p * (2 * ∑ j ∈ range i, … i p j + (fun i p j => ∑ k, (c (↑k) i * d (pm n p ↑k) j + d (↑k) i * c (pm n p ↑k) j) / 2 * ((B k) (Gi n i 0)) (Gi n j p)) i p i) = 2 * ∑ j ∈ range i, (T c d i j + T c d j i) / 2 + (T c d i i + T c d i i) / 2
  · rw [e i i (mr hi), sum_congr rfl fun j hj => e i j ((mr hj).trans (mr hi)), sum_comm]
    --> ⊢ … = 2 * ∑ y ∈ range (npm n), ∑ x ∈ range i, Dw n y * ∑ k, (c (↑k) i * d (pm n y ↑k) x + d (↑k) i * c (pm n y ↑k) x) / 2 * ((B k) (Gi n i 0)) (Gi n x y) + ∑ p ∈ range (npm n), Dw n p * ∑ k, (c (↑k) i * d (pm n p ↑k) i + d (↑k) i * c (pm n p ↑k) i) / 2 * ((B k) (Gi n i 0)) (Gi n i p)
    simp only [← mul_sum, mul_add, sum_add_distrib, mul_left_comm _ (2:ℝ)]
  --> ⊢ ∑ i ∈ range (NN n), ∑ j ∈ range (NN n), (T c d i j + T c d j i) / 2 = ∑ k, …
  · simp only [← Finset.sum_div, sum_add_distrib]; rw [sum_comm, add_self_div_two]
    --> ⊢ ∑ y ∈ range (NN n), ∑ x ∈ range (NN n), T c d x y = …
    simp only [y, map_sum, LinearMap.sum_apply, hT]; /-> ⊢ ∑ x ∈ range (NN n), ∑ x_1 ∈ range (NN n), ∑ k, ((B k) (Yk g (fun k => c (↑k) x_1 • Gi n x_1 0) k)) (Yk g (fun k => d (↑k) x • Gi n x 0) k) = ∑ x, ∑ x_1 ∈ range (NN n), ∑ d_1 ∈ range (NN n), ((B x) (Yk g (fun k => c (↑k) d_1 • Gi n d_1 0) x)) (Yk g (fun k => d (↑k) x_1 • Gi n x_1 0) x) -/ exact Finset.sum_comm_cycle
omit F in
def YC (c : ℕ → ℝ) : S n := Y g (LC n c)
lemma reps (B : BF n) (hB : ∀ P f f', B (act P f) (act P f') = B f f') (sy : ∀ f f', B f f' = B f' f) (c d : ℕ → ℝ) :
    Rep n (fun i p j => (c i*d j+d i*c j)/2*B (Gi n i 0) (Gi n j p)) (B (YC g c) (YC g d)) := by
  simpa [Yk_const, YC, g.hn.1.ne'] using (repk F g (fun _ => B) (fun P _ => hB P) (fun _ => sy) (fun _ => c) (fun _ => d)).mul (n:ℝ)⁻¹
omit g in
lemma heatF (q) (hq : q < 4) {d : ℝ} (hd : 0 < d) (v f x y : S m) : 2*(ip v f + kin v x + ac v y) ≤ d*(kin v v + hcon q*ip v v) + d⁻¹*∑ j ∈ range (KT q), tw q j*HQ (tnode q j) f x y := by
  obtain ⟨a,b,c,e,p,l⟩ := (fa0 F).2 q hq
  --> a : 0 < hcon q;  b : 0 < KT q;  c : tnode q 0 = 0;  e : 1 ≤ hgrid HG * tw q 0
  --> p : ∀ t < KT q, 0 ≤ tnode q t ∧ 0 ≤ tw q t
  --> l : ∀ k < HG, 1 ≤ (hgrid k + hcon q) * ∑ t ∈ range (KT q), tw q t * rexp (-tnode q t * hgrid (k + 1))
  refine heat _ _ _ _ a (fun j h => (p j h).1) (fun r hr => ?_) hd _ _ _ _
  --> r : ℝ;  hr : 0 ≤ r  ⊢ 1 ≤ (r + hcon q) * ∑ j ∈ range (KT q), tw q j * rexp (-tnode q j * r)
  have nn (r) (j) (h : j ∈ range (KT q)) : 0 ≤ tw q j*rexp (-tnode q j*r) := mul_nonneg (p j (mr h)).2 (exp_pos _).le
  by_contra N
  --> N : ¬1 ≤ (r + hcon q) * ∑ j ∈ range (KT q), tw q j * rexp (-tnode q j * r)  ⊢ False
  have this (k) (hk : k ≤ HG) : hgrid k ≤ r := by
    induction k with
    --> hk : 0 ≤ HG  ⊢ hgrid 0 ≤ r
    | zero => rwa [(fa0 F).1]
    | succ k ih =>
      --> ih : k ≤ HG → hgrid k ≤ r;  hk : k + 1 ≤ HG  ⊢ hgrid (k + 1) ≤ r
      by_contra z
      --> z : ¬hgrid (k + 1) ≤ r  ⊢ False
      refine N ((l k hk).trans (mul_le_mul (by linarith [ih (by omega)]) (sum_le_sum fun j h => ?_) (sum_nonneg (nn _)) (by linarith)))
      --> j : ℕ;  h : j ∈ range (KT q)
      --> ⊢ tw q j * rexp (-tnode q j * hgrid (k + 1)) ≤ tw q j * rexp (-tnode q j * r)
      exact mul_le_mul_of_nonneg_left (exp_le_exp.2 (by nlinarith [(p j (mr h)).1])) (p j (mr h)).2
  exact N (e.trans (mul_le_mul (by linarith [this _ le_rfl]) (by simpa [c] using Finset.single_le_sum (nn r) (Finset.mem_range.2 b)) (p 0 b).2 (by linarith)))
end
def Vt (n c : ℕ) : BF n := ∑ k, VV c k
lemma Vt_eq (c f f') : Vt n c f f' = ∑ k, VV c k f f' := by simp [Vt]
def hh (n : ℕ) : BF n := kin+∑ c ∈ range (nc n), Zc n c•Vt n c-En n•ip
def AA (n : ℕ) : BF n := (1.25:ℝ)•(ac-an n•ip)
def Rm (n : ℕ) : BF n := kap•(kin+(2:ℝ)•ip)+∑ c ∈ range (nc n), dz n c•Vt n c
lemma hh_eq (f f') : hh n f f' = kin f f'+∑ c ∈ range (nc n), Zc n c*Vt n c f f'-En n*ip f f' := by simp [hh]
lemma AA_eq (f f') : AA n f f' = 1.25*(ac f f'-an n*ip f f') := rfl
lemma Rm_eq (f f') : Rm n f f' = kap*(kin f f'+2*ip f f')+∑ c ∈ range (nc n), dz n c*Vt n c f f' := by simp [Rm]; /-> ⊢ kap * (kin f) f' + kap * (2 * (ip f) f') = kap * ((kin f) f' + 2 * (ip f) f') -/ ring
lemma hh_symm (f f') : hh n f f' = hh n f' f := by simp only [hh_eq, Vt_eq, VV, Co_symm _ _ f, kin_symm f, ip_symm f]
lemma AA_symm (f f') : AA n f f' = AA n f' f := by simp only [AA_eq, ac_symm f, ip_symm f]
lemma kin_act (P) (f f' : S n) : kin (act P f) (act P f') = kin f f' := by simp only [kin_Ht, Ht_act le_rfl]
lemma AA_act (P f f') : AA n (act P f) (act P f') = AA n f f' := by simp only [AA_eq, ip_act, ac_Ht, Ht_act le_rfl]
section
variable (F : Facts) (g : GD n)
include g
lemma hh_act (P f f') : hh n (act P f) (act P f') = hh n f f' := by
  simp only [hh_eq, kin_act, ip_act, Vt_eq]; congr 2; refine sum_congr rfl fun c h => ?_
  --> c : ℕ;  h : c ∈ range (nc n)
  --> ⊢ Zc n c * ∑ k, ((VV c k) ((act P) f)) ((act P) f') = Zc n c * ∑ k, ((VV c k) f) f'
  rw [← Equiv.sum_comp P]; /-> ⊢ Zc n c * ∑ i, ((VV c (P i)) ((act P) f)) ((act P) f') = Zc n c * ∑ k, ((VV c k) f) f' -/ simp only [VV_act g (mr h)]
omit g in
lemma LC_add (c d : ℕ → ℝ) : LC n (fun i => c i+d i) = LC n c+LC n d := by simp [LC, add_smul, sum_add_distrib]
lemma YC_add (c d : ℕ → ℝ) : YC g (fun i => c i+d i) = YC g c+YC g d := by simp [YC, LC_add]
lemma YC_sub (c d : ℕ → ℝ) : YC g (fun i => c i-d i) = YC g c-YC g d := by simp [YC, LC, sub_smul]
lemma YC_mul (a) (c : ℕ → ℝ) : YC g (fun i => a*c i) = a•YC g c := by simp [YC, LC, mul_smul, Finset.smul_sum]
lemma YC_sum (s : Finset ℕ) (c : ℕ → ℕ → ℝ) : YC g (fun i => ∑ t ∈ s, c t i) = ∑ t ∈ s, YC g (c t) := by simp only [YC, LC, Finset.sum_smul, ← map_sum]; /-> ⊢ (Y g) (∑ x ∈ range (NN n), ∑ i ∈ s, c i x • Gi n x 0) = (Y g) (∑ x ∈ s, ∑ i ∈ range (NN n), c x i • Gi n i 0) -/ rw [sum_comm]
lemma Yk_sum (c : ℕ → ℕ → ℝ) : ∑ k ∈ range n, YC g (c k) = ∑ k, Yk g (fun k => LC n (c k)) k := by
  simp only [Finset.sum_range, YC, Y_eq, Yk]; rw [sum_comm, sum_comm (s := (univ : Finset (Fin n)))]
  --> ⊢ ∑ y, ∑ x, ↑(g.y y) • (act y) (LC n (c ↑x)) = ∑ y, ∑ x, ↑(g.y y) • (act y) (LC n (c ↑(y⁻¹ x)))
  refine sum_congr rfl fun P _ => ?_
  --> P : Pe n;  x✝ : P ∈ univ
  --> ⊢ ∑ x, ↑(g.y P) • (act P) (LC n (c ↑x)) = ∑ x, ↑(g.y P) • (act P) (LC n (c ↑(P⁻¹ x)))
  rw [← Equiv.sum_comp P⁻¹]
omit g in
def rho (h A : BF n) (f : ℕ → S n) (s : ℝ) (v : S n) := h v (f 0+s•f 1)+s*A v (f 0)+ip v (f 2+s•f 3)
def Ff (q : ℕ) := YC g (cf n q)
def msk (s c : ℕ) (k : Fin n) := Yk g (fun k => LC n fun i => if n = 3 ∧ c = 2 ∧ k.val ≠ 1 then cf n 4 i+sn s*cf n 5 i else 0) k
include F
lemma engine {s} (hs : s < 2) (v : S n) (b : ℝ) : 2*b*(rho (hh n) (AA n) (Ff g) (sn s) v+∑ c ∈ range (nc n), Zc n c*∑ k, VV c k v (msk g s c k)) ≤ Rm n v v+b^2*am n s^2 := by
  have n3 := g.hn
  --> n3 : 0 < n ∧ n < 4
  obtain ⟨m,e⟩ : ∃ m, m+1 = n := ⟨n-1, by omega⟩
  obtain ⟨k0,d0,c2,-⟩ := fa2 F
  --> k0 : 0 < kap;  d0 : ∀ c < 3, 0 < dl c;  c2 : ∀ n < 3, hcon (n + 1) = 2
  have c2 := c2 m (by omega)
  --> c2 : hcon (m + 1) = 2
  have B := (fa3 F m (by omega) s hs).2
  --> B : (out (m + 1) s + err (m + 1)) / kap + ∑ c ∈ range (nc (m + 1)), Zc (m + 1) c ^ 2 / dz (m + 1) c * (out (m + 1) (6 + 2 * c + s) + err (m + 1)) ≤ am (m + 1) s ^ 2
  rw [e] at c2 B
  --> c2 : hcon n = 2
  --> B : (out n s + err n) / kap + ∑ c ∈ range (nc n), Zc n c ^ 2 / dz n c * (out n (6 + 2 * c + s) + err n) ≤ am n s ^ 2
  have H := heatF F n n3.2 k0 v (b•YC g (cg n s)) (b•YC g (cX n s)) (b•YC g (cy n s))
  --> H : 2 * ((ip v) (b • YC g (cg n s)) + (kin v) (b • YC g (cX n s)) + (ac v) (b • YC g (cy n s))) ≤ kap * ((kin v) v + hcon n * (ip v) v) + kap⁻¹ * ∑ j ∈ range (KT n), tw n j * HQ (tnode n j) (b • YC g (cg n s)) (b • YC g (cX n s)) (b • YC g (cy n s))
  have q (t) (f x y : S n) : HQ t (b•f) (b•x) (b•y) = b^2*HQ t f x y := by simp [HQ]; /-> ⊢ b * (b * ((Ht t 0 0) f) f) + 2 * (b * (b * ((Ht t 1 0) f) x)) + b * (b * ((Ht t 2 0) x) x) + 2 * (b * (b * ((Ht t 0 1) f) y)) + 2 * (b * (b * ((Ht t 1 1) x) y)) + b * (b * ((Ht t 0 2) y) y) = b ^ 2 * (((Ht t 0 0) f) f + 2 * ((Ht t 1 0) f) x + ((Ht t 2 0) x) x + 2 * ((Ht t 0 1) f) y + 2 * ((Ht t 1 1) x) y + ((Ht t 0 2) y) y) -/ ring
  simp only [q, mul_left_comm _ (b^2), ← mul_sum, c2, map_smul, smul_eq_mul] at H
  --> H : 2 * (b * (ip v) (YC g (cg n s)) + b * (kin v) (YC g (cX n s)) + b * (ac v) (YC g (cy n s))) ≤ kap * ((kin v) v + 2 * (ip v) v) + b ^ 2 * (kap⁻¹ * ∑ i ∈ range (KT n), tw n i * HQ (tnode n i) (YC g (cg n s)) (YC g (cX n s)) (YC g (cy n s)))
  have r (t) (ht : t < KT n) (a b) := reps F g (Ht (tnode n t) a b) (Ht_act (((fa0 F).2 n n3.2).2.2.2.2.1 t ht).1 a b) (Ht_symm _ _ _)
  --> r : ∀ t < KT n, ∀ (a b : ℕ) (c d : ℕ → ℝ), Rep n (fun i p j => (c i * d j + d i * c j) / 2 * ((Ht (tnode n t) a b) (Gi n i 0)) (Gi n j p)) (((Ht (tnode n t) a b) (YC g c)) (YC g d))
  have H2 : |∑ j ∈ range (KT n), tw n j*HQ (tnode n j) (YC g (cg n s)) (YC g (cX n s)) (YC g (cy n s))-out n s| ≤ err n := by
    refine (Rep.sum (KT n) fun t h => ((((((r t h 0 0 (cg n s) (cg n s)).add ((r t h 1 0 (cg n s) (cX n s)).mul 2)).add (r t h 2 0 (cX n s) (cX n s))).add ((r t h 0 1 (cg n s) (cy n s)).mul 2)).add ((r t h 1 1 (cX n s) (cy n s)).mul 2)).add (r t h 0 2 (cy n s) (cy n s))).mul (tw n t)).bd s (by omega) fun i hi p hp j hj => ?_
    --> i : ℕ;  hi : i < NN n;  p : ℕ;  hp : p < npm n;  j : ℕ;  hj : j < NN n  ⊢ (long)
    simp only [eo, if_pos hs, eoh, eP, mul_sum, ← sum_add_distrib]; refine sum_congr rfl fun t ht => ?_
    --> t : ℕ;  ht : t ∈ range (KT n)  ⊢ (long)
    have := prims F g (NN_NT hi) hp (NN_NT hj) (mr ht)
    --> this : have H := fun a b => ((Ht (tnode n t) a b) (Gi n i 0)) (Gi n j p); have Q := fun q => eh n i p j t * eQ n i p j t q; H 0 0 = Q 0 ∧ H 1 0 = Q 1 ∧ H 2 0 = Q 2 ∧ H 0 1 = Q 3 ∧ H 1 1 = Q 4 ∧ H 0 2 = Q 5
    --> ⊢ (long)
    dsimp only at this; simp only [this]; ring
  have V (c) (hc : c ∈ range (nc n)) : 2*b*(Zc n c*Vt n c v (YC g (cX n s))+Zc n c*∑ k, VV c k v (msk g s c k)-Zc n c*ip v (∑ k ∈ range n, YC g (fd n s c k))) ≤ dz n c*Vt n c v v+b^2*(Zc n c^2/dz n c*(out n (6+2*c+s)+err n)) := by
    have hc := mr hc
    --> hc : c < nc n
    have z : 0 < dz n c := mul_pos (d0 c (by unfold nc at hc; split_ifs at hc <;> omega)) (by unfold Zc; /-> ⊢ 0 < |if c = 0 then -4 else if c = 1 then -2 else if n = 3 then 1 else 0.5| -/ split_ifs <;> norm_num)
    have f := sum_le_sum (s := univ) fun k _ => fit (om_one g hc k).choose_spec (Rc c) (b*Zc n c) z v (Yk g (fun k => LC n (ct n s c k)) k) (Yk g (fun k => LC n (fd n s c k)) k)
    have R := (((repk F g (VV c) (VV_act g hc) (fun _ => Co_symm _ _) (ct n s c) (ct n s c)).sub ((repk F g (fun _ => ip) (fun P _ => ip_act P) (fun _ => ip_symm) (ct n s c) (fd n s c)).mul 2)).add (repk F g (RR c) (RR_act g c) (fun _ => Ra_symm _ _) (fd n s c) (fd n s c))).bd (6+2*c+s) (by omega) fun i hi p hp j hj => by
      --> i : ℕ;  hi : i < NN n;  p : ℕ;  hp : p < npm n;  j : ℕ;  hj : j < NN n
      --> ⊢ ∑ k, (ct n s c (↑k) i * ct n s c (pm n p ↑k) j + ct n s c (↑k) i * ct n s c (pm n p ↑k) j) / 2 * ((VV c k) (Gi n i 0)) (Gi n j p) - 2 * ∑ k, (ct n s c (↑k) i * fd n s c (pm n p ↑k) j + fd n s c (↑k) i * ct n s c (pm n p ↑k) j) / 2 * (ip (Gi n i 0)) (Gi n j p) + ∑ k, (fd n s c (↑k) i * fd n s c (pm n p ↑k) j + fd n s c (↑k) i * fd n s c (pm n p ↑k) j) / 2 * ((RR c k) (Gi n i 0)) (Gi n j p) = eo n i p j (6 + 2 * c + s)
      rw [eo, if_neg (by omega), if_neg (by omega), if_neg (by omega), if_neg (by omega), show (6+2*c+s)%2 = s by omega, show (6+2*c+s)/2-3 = c by omega]
      --> ⊢ … = eof n i p j s c
      simp only [eof, sr, mul_sum, ← sum_add_distrib, ← sum_sub_distrib, primV F g (NN_NT hi) hp (NN_NT hj) hc, prim0 F g (NN_NT hi) hp (NN_NT hj)]
      congr! 1; ring
    --> R : |∑ k, ((VV c k) (Yk g (fun k => LC n (ct n s c ↑k)) k)) (Yk g (fun k => LC n (ct n s c ↑k)) k) - 2 * ∑ k, (ip (Yk g (fun k => LC n (ct n s c ↑k)) k)) (Yk g (fun k => LC n (fd n s c ↑k)) k) + ∑ k, ((RR c k) (Yk g (fun k => LC n (fd n s c ↑k)) k)) (Yk g (fun k => LC n (fd n s c ↑k)) k) - out n (6 + 2 * c + s)| ≤ err n
    have t (k) : VV c k v (Yk g (fun k => LC n (ct n s c k)) k) = VV c k v (YC g (cX n s))+VV c k v (msk g s c k) := by
      rw [← map_add]; congr 1; unfold ct; /-> ⊢ Yk g (fun k => LC n fun i => cX n s i + if n = 3 ∧ c = 2 ∧ ↑k ≠ 1 then cf n 4 i + sn s * cf n 5 i else 0) k = YC g (cX n s) + msk g s c k -/ simp only [LC_add, msk, Yk, YC, Y_eq, map_add, smul_add, sum_add_distrib]
    simp only [← VV.eq_1, ← RR.eq_1, t, sum_add_distrib, sum_sub_distrib, ← mul_sum] at f
    simp only [Vt_eq, Yk_sum, map_sum]
    --> ⊢ 2 * b * (Zc n c * ∑ k, ((VV c k) v) (YC g (cX n s)) + … - Zc n c * ∑ x, (ip v) (Yk g (fun k => LC n (fd n s c ↑k)) x)) ≤ dz n c * ∑ k, ((VV c k) v) v + …
    linear_combination f+mul_le_mul_of_nonneg_left (abs_le.1 R).2 (show 0 ≤ (b*Zc n c)^2/dz n c by positivity)
  have V := sum_le_sum V
  --> V : ∑ i ∈ range (nc n), 2 * b * (Zc n i * ((Vt n i) v) (YC g (cX n s)) + Zc n i * ∑ k, ((VV i k) v) (msk g s i k) - Zc n i * (ip v) (∑ k ∈ range n, YC g (fd n s i k))) ≤ ∑ i ∈ range (nc n), (dz n i * ((Vt n i) v) v + b ^ 2 * (Zc n i ^ 2 / dz n i * (out n (6 + 2 * i + s) + err n)))
  simp only [sum_add_distrib, sum_sub_distrib, ← mul_sum] at V
  --> V : 2 * b * (∑ x ∈ range (nc n), Zc n x * ((Vt n x) v) (YC g (cX n s)) + ∑ x ∈ range (nc n), Zc n x * ∑ k, ((VV x k) v) (msk g s x k) - ∑ x ∈ range (nc n), Zc n x * (ip v) (∑ k ∈ range n, YC g (fd n s x k))) ≤ ∑ x ∈ range (nc n), dz n x * ((Vt n x) v) v + b ^ 2 * ∑ i ∈ range (nc n), Zc n i ^ 2 / dz n i * (out n (6 + 2 * i + s) + err n)
  have ex : Ff g 0+sn s•Ff g 1 = YC g (cX n s) := by unfold cX Ff; /-> ⊢ YC g (cf n 0) + sn s • YC g (cf n 1) = YC g fun i => cf n 0 i + sn s * cf n 1 i -/ rw [YC_add, YC_mul]
  have ey : YC g (cy n s) = (sn s*1.25)•Ff g 0 := YC_mul g _ _
  have eg : ip v (YC g (cg n s)) = ip v (Ff g 2+sn s•Ff g 3)-En n*ip v (YC g (cX n s))-an n*ip v (YC g (cy n s))+∑ c ∈ range (nc n), Zc n c*ip v (∑ k ∈ range n, YC g (fd n s c k)) := by
    unfold cg Ff; simp only [YC_add, YC_sub, YC_mul, YC_sum]; /-> ⊢ (ip v) (YC g (cf n 2) + sn s • YC g (cf n 3) - En n • YC g (cX n s) - an n • YC g (cy n s) + ∑ x ∈ range (nc n), Zc n x • ∑ t ∈ range n, YC g (fd n s x t)) = (ip v) (YC g (cf n 2) + sn s • YC g (cf n 3)) - En n * (ip v) (YC g (cX n s)) - an n * (ip v) (YC g (cy n s)) + … -/ simp
  generalize ∑ j ∈ range (KT n), tw n j*HQ _ _ _ _ = Q at H H2
  --> Q : ℝ;  H : … ≤ kap * ((kin v) v + 2 * (ip v) v) + b ^ 2 * (kap⁻¹ * Q);  H2 : |Q - out n s| ≤ err n
  simp only [eg, ey, map_smul, smul_eq_mul] at H
  --> H : 2 * (b * ((ip v) (Ff g 2 + sn s • Ff g 3) - En n * (ip v) (YC g (cX n s)) - an n * (sn s * 1.25 * (ip v) (Ff g 0)) + ∑ c ∈ range (nc n), Zc n c * (ip v) (∑ k ∈ range n, YC g (fd n s c k))) + b * (kin v) (YC g (cX n s)) + b * (sn s * 1.25 * (ac v) (Ff g 0))) ≤ …
  rw [rho, ex, hh_eq, AA_eq, Rm_eq]
  --> ⊢ 2 * b * ((kin v) (YC g (cX n s)) + ∑ c ∈ range (nc n), Zc n c * ((Vt n c) v) (YC g (cX n s)) - En n * (ip v) (YC g (cX n s)) + sn s * (1.25 * ((ac v) (Ff g 0) - an n * (ip v) (Ff g 0))) + (ip v) (Ff g 2 + sn s • Ff g 3) + …) ≤ kap * ((kin v) v + 2 * (ip v) v) + ∑ c ∈ range (nc n), dz n c * ((Vt n c) v) v + b ^ 2 * am n s ^ 2
  linear_combination H+V+b^2*B+mul_le_mul_of_nonneg_left (abs_le.1 H2).2 (show 0 ≤ b^2/kap by positivity)
lemma scal : let a := YC g (cz n 0); let b := YC g (cz n 1)
    |ip a a-out n 2| ≤ err n ∧ |ip b b-out n 3| ≤ err n ∧ |hh n a a-out n 4| ≤ err n ∧ |AA n a a+2*hh n a b-out n 5| ≤ err n := by
  have I := reps F g ip ip_act ip_symm
  --> I : ∀ (c d : ℕ → ℝ), Rep n (fun i p j => (c i * d j + d i * c j) / 2 * (ip (Gi n i 0)) (Gi n j p)) ((ip (YC g c)) (YC g d))
  have H := reps F g (hh n) (hh_act g) hh_symm
  --> H : ∀ (c d : ℕ → ℝ), Rep n (fun i p j => (c i * d j + d i * c j) / 2 * ((hh n) (Gi n i 0)) (Gi n j p)) (((hh n) (YC g c)) (YC g d))
  have e {i p j} (hi : i < NN n) (hp : p < npm n) (hj : j < NN n) : hh n (Gi n i 0) (Gi n j p) = eH n i p j := by
    rw [hh_eq, sum_congr rfl (g := fun c => eh n i p j 0*(Zc n c*∑ k ∈ range n, eV n i p j c k)) fun c hc => by
      --> c : ℕ;  hc : c ∈ range (nc n)
      --> ⊢ Zc n c * ((Vt n c) (Gi n i 0)) (Gi n j p) = eh n i p j 0 * (Zc n c * ∑ k ∈ range n, eV n i p j c k)
      simp only [Vt_eq, primV F g (NN_NT hi) hp (NN_NT hj) (mr hc), sr, ← mul_sum]; /-> ⊢ Zc n c * (eh n i p j 0 * ∑ i_1, eV n i p j c ↑i_1) = eh n i p j 0 * (Zc n c * ∑ i_1, eV n i p j c ↑i_1) -/ ring]
    --> ⊢ (kin (Gi n i 0)) (Gi n j p) + ∑ c ∈ range (nc n), eh n i p j 0 * (Zc n c * ∑ k ∈ range n, eV n i p j c k) - En n * (ip (Gi n i 0)) (Gi n j p) = eH n i p j
    simp only [prim0 F g (NN_NT hi) hp (NN_NT hj), eH, ← mul_sum]; /-> ⊢ eh n i p j 0 * eb n i p j 0 + eh n i p j 0 * ∑ i_1 ∈ range (nc n), Zc n i_1 * ∑ k ∈ range n, eV n i p j i_1 k - En n * eh n i p j 0 = eh n i p j 0 * (eb n i p j 0 + ∑ i_1 ∈ range (nc n), Zc n i_1 * ∑ k ∈ range n, eV n i p j i_1 k - En n) -/ ring
  refine ⟨(I _ _).bd _ (by omega) ?_, (I _ _).bd _ (by omega) ?_, (H _ _).bd _ (by omega) ?_, ((reps F g (AA n) AA_act AA_symm _ _).add ((H _ _).mul 2)).bd _ (by omega) ?_⟩ <;>
    intro i hi p hp j hj <;> simp [eo, e hi hp hj, AA_eq, prim0 F g (NN_NT hi) hp (NN_NT hj)]
  --> i : ℕ;  hi : i < NN n;  p : ℕ;  hp : p < npm n;  j : ℕ;  hj : j < NN n
  --> ⊢ cz n 0 i * cz n 0 j * (1.25 * (eh n i p j 0 * eA n i p j 0 - an n * eh n i p j 0)) + 2 * ((cz n 0 i * cz n 1 j + cz n 1 i * cz n 0 j) / 2 * eH n i p j) = cz n 0 i * cz n 0 j * 1.25 * eh n i p j 0 * (eA n i p j 0 - an n) + (cz n 0 i * cz n 1 j + cz n 1 i * cz n 0 j) * eH n i p j
  ring
end
end
section
open Numerics
def bv (i : ℕ) : Space := !₂[bc i 0, bc i 1, bc i 2-0.933]
def g1 (i : ℕ) : S 1 := G1 (bs i) (bv i)
def InC (a k : ℕ) (x : ℝ) := (k ≠ 0 → grid a (k-1) ≤ x) ∧ (k ≠ ng a → x ≤ grid a k)
lemma exC (a x) : ∃ k < ng a+1, InC a k x := by
  unfold InC; induction ng a with
  --> ⊢ ∃ k < 0 + 1, (k ≠ 0 → grid a (k - 1) ≤ x) ∧ (k ≠ 0 → x ≤ grid a k)
  | zero => exact ⟨0, by simp⟩
  | succ N ih =>
    --> N : ℕ;  ih : ∃ k < N + 1, (k ≠ 0 → grid a (k - 1) ≤ x) ∧ (k ≠ N → x ≤ grid a k)
    --> ⊢ ∃ k < N + 1 + 1, (k ≠ 0 → grid a (k - 1) ≤ x) ∧ (k ≠ N + 1 → x ≤ grid a k)
    obtain ⟨k,h,l,u⟩ := ih
    --> k : ℕ;  h : k < N + 1;  l : k ≠ 0 → grid a (k - 1) ≤ x;  u : k ≠ N → x ≤ grid a k
    rcases le_total x (grid a N) with z|z
    --> z : x ≤ grid a N
    · exact ⟨k, by omega, l, fun _ => by by_cases e : k = N; /-> x✝ : k ≠ N + 1;  e : k = N  ⊢ x ≤ grid a k -/ exacts [e ▸ z, u e]⟩
    --> z : grid a N ≤ x
    · exact ⟨N+1, by omega, fun _ => z, by simp⟩
lemma near_le {a x} (h : InC a k x) (c) : near a k c ≤ (x-c)^2 := by
  rw [near, ← sq_abs (x-c)]; refine pow_le_pow_left₀ (le_max_of_le_left (by split_ifs <;> simp)) (max_le ?_ ?_) 2 <;> split_ifs with e <;> try exact abs_nonneg _
  --> e : ¬k = 0  ⊢ max (grid a (k - 1) - c) 0 ≤ |x - c|
  · exact max_le (by linarith [h.1 e, le_abs_self (x-c)]) (abs_nonneg _)
  --> e : ¬k = ng a  ⊢ c - grid a k ≤ |x - c|
  · linarith [h.2 e, neg_le_abs (x-c)]
lemma gb_pos (e a c s) : 0 ≤ gb e a k c s := by unfold gb; /-> ⊢ 0 ≤ if e = 1 then rexp (-(near a k c / s)) else if k = 0 ∨ k = ng a then 0 else rexp (-(max ((grid a (k - 1) - c) ^ 2) ((grid a k - c) ^ 2) / s)) -/ split_ifs <;> positivity
lemma gb_le {a x} (h : InC a k x) (c) {s} (p : 0 < s) : gb 0 a k c s ≤ rexp (-((x-c)^2/s)) ∧ rexp (-((x-c)^2/s)) ≤ gb 1 a k c s := by
  simp only [gb, zero_ne_one, if_true, if_false]; constructor
  --> ⊢ (if k = 0 ∨ k = ng a then 0 else rexp (-(max ((grid a (k - 1) - c) ^ 2) ((grid a k - c) ^ 2) / s))) ≤ rexp (-((x - c) ^ 2 / s))
  · split_ifs with e; /-> e : k = 0 ∨ k = ng a  ⊢ 0 ≤ rexp (-((x - c) ^ 2 / s)) -/ positivity
    --> e : ¬(k = 0 ∨ k = ng a)
    --> ⊢ rexp (-(max ((grid a (k - 1) - c) ^ 2) ((grid a k - c) ^ 2) / s)) ≤ rexp (-((x - c) ^ 2 / s))
    rw [not_or] at e; gcongr
    --> e : ¬k = 0 ∧ ¬k = ng a  ⊢ (x - c) ^ 2 ≤ max ((grid a (k - 1) - c) ^ 2) ((grid a k - c) ^ 2)
    have l := h.1 e.1; have u := h.2 e.2
    --> l : grid a (k - 1) ≤ x;  u : x ≤ grid a k
    rcases le_total x c with z|z
    --> z : x ≤ c
    exacts [le_max_of_le_left (by nlinarith), le_max_of_le_right (by nlinarith)]
  --> ⊢ rexp (-((x - c) ^ 2 / s)) ≤ rexp (-(near a k c / s))
  · gcongr; /-> ⊢ near a k c ≤ (x - c) ^ 2 -/ exact near_le h c
def ap (N : ℕ) (y f : ℕ → ℝ) := ∑ x ∈ range N, f x*y x
section
variable (N : ℕ) (y f h : ℕ → ℝ)
lemma ap_add : ap N y (fun x => f x+h x) = ap N y f+ap N y h := by simp [ap, add_mul, sum_add_distrib]
lemma ap_sub : ap N y (fun x => f x-h x) = ap N y f-ap N y h := by simp [ap, sub_mul]
lemma ap_mul (c) : ap N y (fun x => c*f x) = c*ap N y f := by simp [ap, mul_sum, mul_assoc]
lemma ap_mul' (c) : ap N y (fun x => f x*c) = ap N y f*c := by simp only [mul_comm _ c, ap_mul]
lemma ap_sum (s : Finset ℕ) (f : ℕ → ℕ → ℝ) : ap N y (fun x => ∑ i ∈ s, f i x) = ∑ i ∈ s, ap N y (f i) := by simp only [ap, sum_mul]; exact sum_comm
lemma ap_del {k} (l : k ∈ range N) : ap N y (fun x => if x = k then 1 else 0) = y k := by simp [ap, mr l]
lemma ap2 (M : ℕ → ℕ → ℝ) : ∑ i ∈ range N, ∑ j ∈ range N, y i*M i j*y j = ap N y fun i => ap N y (M i) := by simp only [ap, sum_mul]; congr! 2; /-> a✝¹ : x✝¹ ∈ range N;  a✝ : x✝ ∈ range N  ⊢ y x✝¹ * M x✝¹ x✝ * y x✝ = M x✝¹ x✝ * y x✝ * y x✝¹ -/ ring
end
lemma sum_cut {N M : ℕ} (h : N ≤ M) {E} [AddCommMonoid E] (f : ℕ → E) : ∑ i ∈ range M, (if i < N then f i else 0) = ∑ i ∈ range N, f i := by
  rw [← Finset.sum_filter]; congr 1; ext; simp; omega
lemma sum_cut2 {N M : ℕ} (h : N ≤ M) (f : ℕ → ℕ → ℝ) : ∑ i ∈ range M, ∑ j ∈ range M, (if i < N ∧ j < N then f i j else 0) = ∑ i ∈ range N, ∑ j ∈ range N, f i j := by
  simp [ite_and, sum_cut h]
lemma sum_dm (N M : ℕ) (f : ℕ → ℕ → ℝ) : ∑ x ∈ range (N*M), f (x/M) (x%M) = ∑ a ∈ range N, ∑ b ∈ range M, f a b := by
  induction N with
  | zero => simp
  | succ N ih =>
    rw [Nat.succ_mul, Finset.sum_range_add, ih, sum_range_succ]; congr 1; refine sum_congr rfl fun b h => ?_
    have h := mr h
    rw [add_comm, Nat.add_mul_div_right _ _ (by omega), Nat.add_mul_mod_self_right, Nat.div_eq_of_lt h, Nat.mod_eq_of_lt h, zero_add]
def cb (N : ℕ) (f : ℕ → S n) (c : ℕ → ℝ) : S n := ∑ i ∈ range N, c i•f i
lemma cb_l (B : BF n) (N f c v) : B (cb N f c) v = ∑ i ∈ range N, c i*B (f i) v := by simp [cb]
lemma cb_r (B : BF n) (N f c v) : B v (cb N f c) = ∑ i ∈ range N, c i*B v (f i) := by simp [cb]
lemma cb2 (B : BF n) {N f} {K : ℕ → ℕ → ℝ} (h : ∀ i < N, ∀ j < N, B (f i) (f j) = K i j) (c d : ℕ → ℝ) : ∑ i ∈ range N, c i*∑ j ∈ range N, K i j*d j = B (cb N f c) (cb N f d) := by
  rw [cb_l]; refine sum_congr rfl fun i hi => ?_
  --> i : ℕ;  hi : i ∈ range N  ⊢ c i * ∑ j ∈ range N, K i j * d j = c i * (B (f i)) (cb N f d)
  rw [cb_r]; congr 1; /-> ⊢ ∑ j ∈ range N, K i j * d j = ∑ i_1 ∈ range N, d i_1 * (B (f i)) (f i_1) -/ exact sum_congr rfl fun j hj => by rw [h i (mr hi) j (mr hj), mul_comm]
lemma cb3 (B : BF n) {N f} {K : ℕ → ℕ → ℝ} (h : ∀ i < N, ∀ j < N, B (f i) (f j) = K i j) (c d : ℕ → ℝ) : ∑ i ∈ range N, ∑ j ∈ range N, c i*d j*K i j = B (cb N f c) (cb N f d) := by
  rw [← cb2 B h]; simp only [mul_sum]; congr! 2; /-> a✝¹ : x✝¹ ∈ range N;  a✝ : x✝ ∈ range N  ⊢ c x✝¹ * d x✝ * K x✝¹ x✝ = c x✝¹ * (K x✝¹ x✝ * d x✝) -/ ring
lemma cb_cb (N M) (f : ℕ → S n) (a : ℕ → ℝ) (c : ℕ → ℕ → ℝ) : cb M f (fun i => ∑ k ∈ range N, a k*c k i) = cb N (fun k => cb M f (c k)) a := by
  simp only [cb, Finset.sum_smul, Finset.smul_sum, mul_smul]; /-> ⊢ ∑ x ∈ range M, ∑ x_1 ∈ range N, a x_1 • c x_1 x • f x = ∑ i ∈ range N, ∑ x ∈ range M, a i • c i x • f x -/ exact sum_comm
lemma cb_sub (N) (f : ℕ → S n) (c d : ℕ → ℝ) : cb N f (fun i => c i-d i) = cb N f c-cb N f d := by simp [cb, sub_smul]
lemma cb_mul (N) (f : ℕ → S n) (a) (c : ℕ → ℝ) : cb N f (fun i => a*c i) = a•cb N f c := by simp [cb, mul_smul, Finset.smul_sum]
lemma cb_del {N} (f : ℕ → S n) (h : k < N) : cb N f (fun i => if i = k then 1 else 0) = f k := by simp [cb, h]
def Ob (k : ℕ) : S 1 := cb NQ g1 (OC k)
lemma CRd {a b : Fin n → ℝ} (ha : ∀ i, 0 < a i) (hb : ∀ i, 0 < b i) (x y : X n) {w : Fin n → ℝ} {i} (hw : w i = 1) (R) {v q}
    (hv : v = ∑ i, w i^2*(a i*b i/(a i+b i))) (hq : q = ‖Ln w (fun i => y i+(b i/(a i+b i))•(x i-y i))-R‖^2) :
    Co w R (G (diagonal a) x) (G (diagonal b) y) = ip (G (diagonal a) x) (G (diagonal b) y)*cou v q ∧ Ra w R (G (diagonal a) x) (G (diagonal b) y) = ip (G (diagonal a) x) (G (diagonal b) y)*rad v q := by
  refine CRG (.diagonal ha) (.diagonal hb) x y hw R ?_ ?_ <;> simp only [diagonal_add, dinv fun i => add_pos (ha i) (hb i), diagonal_mul_diagonal, hv, hq]
  --> ⊢ ∑ i, w i ^ 2 * (a i * b i / (a i + b i)) = w ⬝ᵥ (diagonal fun i => a i * (a i + b i)⁻¹ * b i) *ᵥ w
  · simp only [dotProduct, mulVec_diagonal]; congr! 1; /-> a✝ : x✝ ∈ univ  ⊢ w x✝ ^ 2 * (a x✝ * b x✝ / (a x✝ + b x✝)) = w x✝ * (a x✝ * (a x✝ + b x✝)⁻¹ * b x✝ * w x✝) -/ ring
  --> ⊢ ‖((Ln w) fun i => y i + (b i / (a i + b i)) • (x i - y i)) - R‖ ^ 2 = ‖(Ln w) (y + (mv (diagonal fun i => b i * (a i + b i)⁻¹)) (x - y)) - R‖ ^ 2
  · congr 4; funext i; /-> hw : w i✝ = 1  ⊢ y i + (b i / (a i + b i)) • (x i - y i) = (y + (mv (diagonal fun i => b i * (a i + b i)⁻¹)) (x - y)) i -/ simp [mv_eq, diagonal_apply, div_eq_mul_inv, smul_sub]
def KB (a b : ℕ) : BF 1 := ∑ t ∈ range (KT 0), tw 0 t•Ht (tnode 0 t) a b
lemma KB_eq (a b f h) : KB a b f h = ∑ t ∈ range (KT 0), tw 0 t*Ht (tnode 0 t) a b f h := by simp [KB]
def q0 (s : ℕ) (i : Fin n) : BF n := (1-kap)•ki i+(sn s*1.25)•ai i-es s•ip-Z1 0•VN RA i-Z1 1•VN RB i
lemma q0_eq (s) (i : Fin n) (f h) : q0 s i f h = (1-kap)*ki i f h+(sn s*1.25)*ai i f h-es s*ip f h-Z1 0*VN RA i f h-Z1 1*VN RB i f h := rfl
lemma ac1 (f h : S 1) : ac f h = ai 0 f h := by simp [ac_eq]
variable (F : Facts)
include F
lemma NQ_le : NQ ≤ NB := by have := (fa11 F).2.1; /-> this : NQ + JJ ≤ NB -/ omega
lemma roughF (f : S 1) : 4*VN RA 0 f f+2*VN RB 0 f f ≤ (th+0.048)*kin f f+cz0*ip f f+∑ j ∈ range JJ, pw j*√(bs (NQ+j))^3*ip f (g1 (NQ+j))^2 := by
  obtain ⟨p,l,J⟩ := fa11 F
  --> p : ∀ i < NB, 0 < bs i;  l : NQ + JJ ≤ NB
  --> J : ∀ j < JJ, 0 ≤ pw j ∧ rng j < Numerics.NR ∧ bs (NQ + j) = rs (rng j) ∧ bc (NQ + j) 2 = rz (rng j)
  refine rough JJ (fun j => bs (NQ+j)) pw (fun j => bv (NQ+j)) _ _ (fun j h => ⟨p _ (by omega), (J j h).1⟩) (fun y => ?_) f
  --> y : Space
  --> ⊢ 4 * cap ‖y - RA‖ + 2 * cap ‖y - RB‖ ≤ cz0 + ∑ j ∈ range JJ, pw j * gw (bs (NQ + j)) (bv (NQ + j)) y ∧ ∑ j ∈ range JJ, π ^ 2 / 8 * bs (NQ + j) * pw j * gw (bs (NQ + j)) (bv (NQ + j)) y ≤ th
  obtain ⟨a,a1,a2⟩ := exC 0 (y 0)
  --> a : ℕ;  a1 : a < ng 0 + 1;  a2 : InC 0 a (y.ofLp 0)
  obtain ⟨b,b1,b2⟩ := exC 0 (y 1)
  --> b : ℕ;  b1 : b < ng 0 + 1;  b2 : InC 0 b (y.ofLp 1)
  obtain ⟨k,k1,k2⟩ := exC 1 (y 2+0.933)
  --> k : ℕ;  k1 : k < ng 1 + 1;  k2 : InC 1 k (y.ofLp 2 + 0.933)
  obtain ⟨r0,r1,r2,r3,r4⟩ := fa12 F
  --> r0 : rst 0 = 0;  r1 : rst Numerics.NR = JJ
  --> r2 : ∀ r < Numerics.NR, rst r ≤ rst (r + 1) ∧ ∀ k < rst (r + 1) - rst r, rng (rst r + k) = r
  --> r3 : ∀ a < ng 0 + 1, ∀ b < ng 0 + 1, rbin a b < NBin ∧ rho2 (rbin a b) ≤ nx a + nx b ∧ ∀ r < Numerics.NR, tb 0 (rbin a b) r ≤ rsum 0 a b r ∧ rsum 1 a b r ≤ tb 1 (rbin a b) r
  --> r4 : ∀ q < NBin, ∀ k < ng 1 + 1, 4 / max (√(rho2 q + nz 0 k)) 4e-3 + 2 / max (√(rho2 q + nz 1 k)) 4e-3 ≤ cz0 + ∑ r ∈ range Numerics.NR, tb 0 q r * gz 0 k r ∧ ∑ r ∈ range Numerics.NR, tb 1 q r * gz 1 k r ≤ th
  obtain ⟨q1,q2,q3⟩ := r3 a a1 b b1
  --> q1 : rbin a b < NBin;  q2 : rho2 (rbin a b) ≤ nx a + nx b
  --> q3 : ∀ r < Numerics.NR, tb 0 (rbin a b) r ≤ rsum 0 a b r ∧ rsum 1 a b r ≤ tb 1 (rbin a b) r
  have e (e) : ∑ r ∈ range Numerics.NR, rsum e a b r*gz e k r = ∑ j ∈ range JJ, pww e j*(gxy e 0 a j*gxy e 1 b j*gb e 1 k (bc (NQ+j) 2) (bs (NQ+j))) := by
    have this (N) (h : N ≤ Numerics.NR) : ∑ r ∈ range N, rsum e a b r*gz e k r = ∑ j ∈ range (rst N), pww e j*gxy e 0 a j*gxy e 1 b j*gz e k (rng j) := by
      induction N with
      --> h : 0 ≤ Numerics.NR  ⊢ ∑ r ∈ range 0, rsum e a b r * gz e k r = ∑ j ∈ range (rst 0), …
      | zero => simp [r0]
      | succ N ih =>
        --> ih : N ≤ Numerics.NR → ∑ r ∈ range N, rsum e a b r * gz e k r = ∑ j ∈ range (rst N), pww e j * gxy e 0 a j * gxy e 1 b j * gz e k (rng j)
        --> h : N + 1 ≤ Numerics.NR
        --> ⊢ ∑ r ∈ range (N + 1), rsum e a b r * gz e k r = ∑ j ∈ range (rst (N + 1)), …
        rw [sum_range_succ, ih (by omega), ← Nat.add_sub_cancel' (r2 N h).1, Finset.sum_range_add, rsum, sum_mul]
        --> ⊢ ∑ j ∈ range (rst N), … + ∑ i ∈ range (rst (N + 1) - rst N), pww e (rst N + i) * gxy e 0 a (rst N + i) * gxy e 1 b (rst N + i) * gz e k N = ∑ x ∈ range (rst N), pww e x * gxy e 0 a x * gxy e 1 b x * gz e k (rng x) + ∑ x ∈ range (rst (N + 1) - rst N), pww e (rst N + x) * gxy e 0 a (rst N + x) * gxy e 1 b (rst N + x) * gz e k (rng (rst N + x))
        exact congrArg _ (sum_congr rfl fun j l => by rw [(r2 N h).2 j (mr l)])
    rw [this _ le_rfl, r1]; refine sum_congr rfl fun j h => ?_
    --> j : ℕ;  h : j ∈ range JJ  ⊢ pww e j * gxy e 0 a j * gxy e 1 b j * gz e k (rng j) = …
    simp [J j (mr h), gz, mul_assoc]
  have C := And.intro ((r4 _ q1 k k1).1.trans (add_le_add le_rfl (sum_le_sum fun r h => mul_le_mul_of_nonneg_right (q3 r (mr h)).1 (show 0 ≤ gz 0 k r from gb_pos ..))))
    ((sum_le_sum fun r h => mul_le_mul_of_nonneg_right (q3 r (mr h)).2 (show 0 ≤ gz 1 k r from gb_pos ..)).trans (r4 _ q1 k k1).2)
  --> C : 4 / max (√(rho2 (rbin a b) + nz 0 k)) 4e-3 + 2 / max (√(rho2 (rbin a b) + nz 1 k)) 4e-3 ≤ cz0 + ∑ i ∈ range Numerics.NR, rsum 0 a b i * gz 0 k i ∧ ∑ i ∈ range Numerics.NR, rsum 1 a b i * gz 1 k i ≤ th
  rw [e, e] at C; unfold nx at q2
  --> q2 : rho2 (rbin a b) ≤ near 0 a 0 + near 0 b 0
  --> C : … ≤ cz0 + ∑ j ∈ range JJ, pww 0 j * (gxy 0 0 a j * gxy 0 1 b j * gb 0 1 k (bc (NQ + j) 2) (bs (NQ + j))) ∧ ∑ j ∈ range JJ, pww 1 j * (gxy 1 0 a j * gxy 1 1 b j * gb 1 1 k (bc (NQ + j) 2) (bs (NQ + j))) ≤ th
  have w (j) : gw (bs j) (bv j) y = rexp (-((y 0-bc j 0)^2/bs j))*rexp (-((y 1-bc j 1)^2/bs j))*rexp (-((y 2+0.933-bc j 2)^2/bs j)) := by
    simp only [gw, nsq, ← Real.exp_add]; congr 1; simp [bv]; /-> ⊢ -(((y.ofLp 0 - bc j 0) ^ 2 + (y.ofLp 1 - bc j 1) ^ 2 + (y.ofLp 2 - (bc j 2 - 0.933)) ^ 2) / bs j) = -((y.ofLp 0 - bc j 0) ^ 2 / bs j) + -((y.ofLp 1 - bc j 1) ^ 2 / bs j) + -… -/ ring
  refine ⟨le_trans ?_ (C.1.trans (add_le_add le_rfl (sum_le_sum fun j h => ?_))), le_trans (sum_le_sum fun j h => ?_) C.2⟩
  --> ⊢ 4 * cap ‖y - RA‖ + 2 * cap ‖y - RB‖ ≤ 4 / max (√(rho2 (rbin a b) + nz 0 k)) 4e-3 + 2 / max (√(rho2 (rbin a b) + nz 1 k)) 4e-3
  · simp only [cap, mul_one_div]; gcongr <;> refine sqrt_le_iff.2 ⟨norm_nonneg _, ?_⟩ <;> rw [nsq] <;> simp [RA, RB, zv, nx, nz]
    --> ⊢ rho2 (rbin a b) + near 1 k 0 ≤ y.ofLp 0 ^ 2 + y.ofLp 1 ^ 2 + (y.ofLp 2 + 0.933) ^ 2
    · linarith [near_le a2 0, near_le b2 0, near_le k2 0]
    --> ⊢ rho2 (rbin a b) + near 1 k 2.8 ≤ y.ofLp 0 ^ 2 + y.ofLp 1 ^ 2 + (y.ofLp 2 - 1.867) ^ 2
    · linarith [near_le a2 0, near_le b2 0, near_le k2 2.8]
  --> j : ℕ;  h : j ∈ range JJ
  --> ⊢ pww 0 j * (gxy 0 0 a j * gxy 0 1 b j * gb 0 1 k (bc (NQ + j) 2) (bs (NQ + j))) ≤ …
  all_goals
    have s := p (NQ+j) (by have := mr h; omega)
    have u := (J j (mr h)).1
    simp only [w, pww, zero_ne_one, if_true, if_false]; refine mul_le_mul_of_nonneg_left ?_ (by positivity)
  --> s : 0 < bs (NQ + j);  u : 0 ≤ pw j
  --> ⊢ gxy 0 0 a j * gxy 0 1 b j * … ≤ rexp (-((y.ofLp 0 - bc (NQ + j) 0) ^ 2 / bs (NQ + j))) * rexp (-((y.ofLp 1 - bc (NQ + j) 1) ^ 2 / bs (NQ + j))) * rexp (-((y.ofLp 2 + 0.933 - bc (NQ + j) 2) ^ 2 / bs (NQ + j)))
  · exact mul_le_mul (mul_le_mul (gb_le a2 _ s).1 (gb_le b2 _ s).1 (gb_pos ..) (by positivity)) (gb_le k2 _ s).1 (gb_pos ..) (by positivity)
  --> s : 0 < bs (NQ + j);  u : 0 ≤ pw j
  --> ⊢ rexp (-((y.ofLp 0 - bc (NQ + j) 0) ^ 2 / bs (NQ + j))) * rexp (-((y.ofLp 1 - bc (NQ + j) 1) ^ 2 / bs (NQ + j))) * rexp (-((y.ofLp 2 + 0.933 - bc (NQ + j) 2) ^ 2 / bs (NQ + j))) ≤ gxy 1 0 a j * gxy 1 1 b j * gb 1 1 k (bc (NQ + j) 2) (bs (NQ + j))
  · exact mul_le_mul (mul_le_mul (gb_le a2 _ s).2 (gb_le b2 _ s).2 (by positivity) (gb_pos ..)) (gb_le k2 _ s).2 (by positivity) (mul_nonneg (gb_pos ..) (gb_pos ..))
section
variable (i : ℕ) (hi : i < NB) (j : ℕ) (hj : j < NB)
include hi hj
lemma Ht_g1 {t} (ht : 0 ≤ t) (a b) (ha : a < 3 := by norm_num) (hb : b < 3 := by norm_num) : Ht t a b (g1 i) (g1 j) = hsh a b t i j := by
  have p := (fa11 F).1 i hi; have q := (fa11 F).1 j hj
  --> p : 0 < bs i;  q : 0 < bs j
  have H (z) : Ht t a 0 (g1 i) (sh (e1 (zv z)) (g1 j)) = hker a t i j z := by
    have m : Mt ((diagonal fun _ => bs i)+diagonal fun _ => bs j : Mat 1) t = diagonal fun _ => bs i+bs j+2*t := by simp [Mt, smul_one_eq_diagonal]
    --> m : Mt ((diagonal fun x => bs i) + diagonal fun x => bs j) t = diagonal fun x => bs i + bs j + 2 * t
    have d : ‖(e1 (bv i)-(e1 (bv j)-e1 (zv z))) 0‖^2 = (bc i 0-bc j 0)^2+(bc i 1-bc j 1)^2+(bc i 2-bc j 2+z)^2 := by rw [nsq]; simp [bv, zv]; /-> ⊢ (bc i 2 - 0.933 - (bc j 2 - 0.933 - z)) ^ 2 = (bc i 2 - bc j 2 + z) ^ 2 -/ ring
    interval_cases a <;> simp only [g1, G1, sh_G (pd1 q), Ht0 (pd1 p) (pd1 q) ht, Ht1 (pd1 p) (pd1 q) ht, Ht2 (pd1 p) (pd1 q) ht, m, h0, b1, b2, dinv (n := 1) fun _ => (by positivity : 0 < bs i+bs j+2*t), diagonal_mul_diagonal, qf_diag, Fin.sum_univ_one, d, hker, trace_diagonal, det_diagonal, Fin.prod_univ_one, one_div, sqrt_inv, Nat.reduceEqDiff, if_true, if_false] <;> generalize bs i+bs j+2*t = u <;> generalize rexp _ = u <;> ring
  have s : sv (0:Fin 1) = e1 (zv 0.38) := by funext i; /-> hi : i✝ < NB;  p : 0 < bs i✝;  H : ∀ (z : ℝ), ((Ht t a 0) (g1 i✝)) ((sh (e1 (zv z))) (g1 j)) = hker a t i✝ j z;  i : Fin 1  ⊢ sv 0 i = e1 (zv 0.38) i -/ simp [sv, Subsingleton.elim i 0]
  have s2 (a) : -e1 (zv a) = e1 (zv (-a)) := by simp [zv_L]
  have s3 (a b) (f : S 1) : sh (e1 (zv a)) (sh (e1 (zv b)) f) = sh (e1 (zv (a+b))) f := by ext x; /-> x : X 1  ⊢ ((sh (e1 (zv a))) ((sh (e1 (zv b))) f)) x = ((sh (e1 (zv (a + b)))) f) x -/ simp [zv_L, add_assoc]
  interval_cases b
  --> hb : 0 < 3  ⊢ ((Ht t a 0) (g1 i)) (g1 j) = hsh a 0 t i j
  · rw [hsh, if_pos rfl, ← H]; congr 1; ext x; /-> x : X 1  ⊢ (g1 j) x = ((sh (e1 (zv 0))) (g1 j)) x -/ simp [zv_L]
  --> hb : 1 < 3  ⊢ ((Ht t a 1) (g1 i)) (g1 j) = hsh a 1 t i j
  all_goals simp only [Ht_sh ht, Fin.sum_univ_one, s, s2, s3, H, hsh]; norm_num; ring
lemma S1_eq : ip (g1 i) (g1 j) = S1 i j := by rw [ip_Ht, Ht_g1 F i hi j hj le_rfl 0 0, S1]
lemma V1_eq (c) (hc : c < 2) : Co (uw 0) (Rc c) (g1 i) (g1 j) = V1 c i j ∧ Ra (uw 0) (Rc c) (g1 i) (g1 j) = R1 c i j := by
  rw [V1, R1, ← S1_eq F i hi j hj, couN_eq, radN_eq]
  --> ⊢ ((Co (uw 0) (Rc c)) (g1 i)) (g1 j) = (ip (g1 i)) (g1 j) * cou (pv i j) (pq c i j) ∧ ((Ra (uw 0) (Rc c)) (g1 i)) (g1 j) = (ip (g1 i)) (g1 j) * rad (pv i j) (pq c i j)
  refine CRd (fun _ => (fa11 F).1 i hi) (fun _ => (fa11 F).1 j hj) _ _ (uw_one 0) _ (by simp [uw, pv]) ?_
  --> ⊢ pq c i j = ‖((Ln (uw 0)) fun i_1 => e1 (bv j) i_1 + (bs j / (bs i + bs j)) • (e1 (bv i) i_1 - e1 (bv j) i_1)) - Rc c‖ ^ 2
  rw [nsq, Ln_uw]; /-> ⊢ pq c i j = (e1 (bv j) 0 + (bs j / (bs i + bs j)) • (e1 (bv i) 0 - e1 (bv j) 0) - Rc c).ofLp 0 ^ 2 + (e1 (bv j) 0 + (bs j / (bs i + bs j)) • (e1 (bv i) 0 - e1 (bv j) 0) - Rc c).ofLp 1 ^ 2 + (e1 (bv j) 0 + (bs j / (bs i + bs j)) • (e1 (bv i) 0 - e1 (bv j) 0) - Rc c).ofLp 2 ^ 2 -/ interval_cases c <;> simp [pq, pc, Rc, RA, RB, zv, bv] <;> ring
lemma K1_eq (q a b) (h : (q,a,b) ∈ [(0,0,0),(1,1,0),(2,2,0),(3,0,1),(4,1,1),(5,0,2)] := by decide) : KB a b (g1 i) (g1 j) = K1 q i j := by
  simp at h; rw [KB_eq]; refine sum_congr rfl fun t ht => ?_
  --> h : q = 0 ∧ a = 0 ∧ b = 0 ∨ q = 1 ∧ a = 1 ∧ b = 0 ∨ q = 2 ∧ a = 2 ∧ b = 0 ∨ q = 3 ∧ a = 0 ∧ b = 1 ∨ q = 4 ∧ a = 1 ∧ b = 1 ∨ q = 5 ∧ a = 0 ∧ b = 2
  --> t : ℕ;  ht : t ∈ range (KT 0)
  --> ⊢ tw 0 t * ((Ht (tnode 0 t) a b) (g1 i)) (g1 j) = tw 0 t * if q < 3 then hsh q 0 (tnode 0 t) i j else if q < 5 then hsh (q - 3) 1 (tnode 0 t) i j else hsh 0 2 (tnode 0 t) i j
  rw [Ht_g1 F i hi j hj (((fa0 F).2 0 (by norm_num)).2.2.2.2.1 t (mr ht)).1 a b (by omega) (by omega)]
  --> ⊢ tw 0 t * hsh a b (tnode 0 t) i j = …
  rcases h with h|h|h|h|h|h <;> simp [h]
end
lemma Ob_on {a b} (ha : a < NO) (hb : b < NO) : ip (Ob a) (Ob b) = if a = b then 1 else 0 := by
  have Q := NQ_le F
  --> Q : NQ ≤ NB
  let r := fun k => cb NQ g1 (raw k)
  have R (k l) : ip (r k) (r l) = RS k l := (cb3 ip (fun i _ j _ => S1_eq F i (by omega) j (by omega)) _ _).symm
  obtain ⟨U,hU⟩ : ∃ U : ℕ → S 1, U = fun k => cb NO r (GU k) := ⟨_,rfl⟩
  have N (l) : ip (U l) (U l) = GN l := hU ▸ (cb3 ip (fun i _ j _ => R i j) _ _).symm
  have E (k) (hk : k < NO) : U k = r k-cb k U fun l => ip (r k) (U l)/GN l := by
    simp only [hU, cb_r, R]; rw [← cb_cb k NO, ← cb_del r hk, ← cb_sub]; congr 1; funext p; rw [GU]; /-> p : ℕ  ⊢ (if p = k then 1 else 0) - ∑ l ∈ range k, ((∑ b ∈ range NO, GU l b * RS k b) / ∑ a ∈ range NO, ∑ b ∈ range NO, GU l a * GU l b * RS a b) * GU l p = (if p = k then 1 else 0) - ∑ k_1 ∈ range k, (∑ x ∈ range NO, GU k_1 x * RS k x) / GN k_1 * GU k_1 p -/ rfl
  have O (k) : k < NO → ∀ l < k, ip (U k) (U l) = 0 := by
    induction k using Nat.strong_induction_on with | _ k ih =>
    --> ih : ∀ m < k, m < NO → ∀ l < m, (ip (U m)) (U l) = 0
    intro hk l hl
    --> hk : k < NO;  l : ℕ;  hl : l < k
    rw [E k hk, map_sub, LinearMap.sub_apply, cb_l _ k, Finset.sum_eq_single_of_mem l (Finset.mem_range.2 hl), N, div_mul_cancel₀ _ ((fa13 F).2 l (by omega)).ne', sub_self]
    --> ⊢ ∀ b ∈ range k, b ≠ l → (ip (r k)) (U b) / GN b * (ip (U b)) (U l) = 0
    intro j hj ne; have hj := mr hj
    --> j : ℕ;  hj✝ : j ∈ range k;  ne : j ≠ l;  hj : j < k  ⊢ (ip (r k)) (U j) / GN j * (ip (U j)) (U l) = 0
    rcases ne.lt_or_gt with z|z
    --> z : j < l
    · rw [ip_symm (U j), ih l hl (by omega) j z, mul_zero]
    --> z : l < j
    · rw [ih j hj (by omega) l z, mul_zero]
  have e (k) : Ob k = (1/√(GN k))•U k := by unfold Ob OC; /-> ⊢ (cb NQ g1 fun p => 1 / √(GN k) * ∑ a ∈ range NO, GU k a * raw a p) = (1 / √(GN k)) • U k -/ rw [cb_mul, cb_cb, hU]
  simp only [e, map_smul, LinearMap.smul_apply, smul_eq_mul]
  --> ⊢ 1 / √(GN b) * (1 / √(GN a) * (ip (U a)) (U b)) = if a = b then 1 else 0
  rcases lt_trichotomy a b with z|rfl|z
  --> z : a < b
  · simp [ip_symm (U a), O b hb a z, z.ne]
  --> hb : a < NO  ⊢ 1 / √(GN a) * (1 / √(GN a) * (ip (U a)) (U a)) = if a = a then 1 else 0
  · have := (fa13 F).2 a ha; rw [N, if_pos rfl]; field_simp; /-> this : 0 < GN a  ⊢ GN a = √(GN a) ^ 2 -/ rw [sq_sqrt this.le]
  --> z : b < a
  · simp [O a ha b z, z.ne']
lemma one_el {s} (hs : s < 2) (u : S 1) : ∑ a ∈ range NO, ∑ b ∈ range NO, NM s a b*(ip (Ob a) u*ip (Ob b) u) ≤ q0 s 0 u u := by
  obtain ⟨f,hf⟩ : ∃ f : ℕ → S 1, f = fun k => cb NB g1 (FC k) := ⟨_,rfl⟩
  have f1 (k) (h : k < NO) : f k = Ob k := by simp [hf, cb, FC, h, sum_cut (NQ_le F), Ob]
  have f2 (j) (h : j < JJ) : f (NO+j) = g1 (NQ+j) := by have := (fa11 F).2.1; simp [hf, cb, FC, show NQ+j < NB by omega]
  obtain ⟨y,hy⟩ : ∃ y : ℕ → ℝ, ∀ k, y k = ip (f k) u := ⟨_, fun _ => rfl⟩
  obtain ⟨x,hx⟩ : ∃ x : ℕ → S 1, ∀ c, cb NB g1 (fun i => ap NY y (XC s c i)) = x c := ⟨_, fun _ => rfl⟩
  obtain ⟨g,hg⟩ : ∃ g, cb NB g1 (fun i => ap NY y (GC s i)) = g := ⟨_,rfl⟩
  obtain ⟨v,hv⟩ : ∃ v, u = v+x 0 := ⟨u-x 0, by simp⟩
  have P := fa15 F s hs y
  rw [ap2] at P; simp only [ap_add, ap_sub, ap_sum, ap_mul, ap_mul'] at P
  --> P : 0 ≤ ∑ x ∈ range NB, ap NY y (XC s 0 x) * ap NY y (T0 s x) + ∑ x ∈ range NB, ap NY y (XC s 1 x) * ap NY y (T1 s 0 x) + ∑ x ∈ range NB, ap NY y (XC s 2 x) * ap NY y (T1 s 1 x) - ∑ x ∈ range NB, ap NY y (GC s x) * ap NY y (T2 s x) + ∑ x ∈ range NY, ap NY y (EY s x) * ap NY y (T3 s x) - ap NY y fun x => ap NY y fun x_1 => if x < NO ∧ x_1 < NO then NM s x x_1 else 0
  have eN : (ap NY y fun a => ap NY y fun b => if a < NO ∧ b < NO then NM s a b else 0) = ∑ a ∈ range NO, ∑ b ∈ range NO, NM s a b*(ip (Ob a) u*ip (Ob b) u) := by
    rw [← ap2]; simp only [mul_ite, ite_mul, mul_zero, zero_mul]; rw [sum_cut2 (M := NY) (Nat.le_add_right _ _)]
    --> ⊢ ∑ i ∈ range NO, ∑ j ∈ range NO, y i * NM s i j * y j = …
    refine sum_congr rfl fun a ha => sum_congr rfl fun b hb => ?_
    --> a : ℕ;  ha : a ∈ range NO;  b : ℕ;  hb : b ∈ range NO
    --> ⊢ y a * NM s a b * y b = NM s a b * ((ip (Ob a)) u * (ip (Ob b)) u)
    rw [hy, hy, f1 a (mr ha), f1 b (mr hb)]; /-> ⊢ (ip (Ob a)) u * NM s a b * (ip (Ob b)) u = NM s a b * ((ip (Ob a)) u * (ip (Ob b)) u) -/ ring
  have t0 := cb2 (N := NB) (f := g1) (K := KK s 0) (q0 s 0-(Z1 0^2/d1 s 0)•VN RA 0-(Z1 1^2/d1 s 1)•VN RB 0-(1/k1 s)•((1-kap)^2•KB 2 0+(2*(1-kap)*(sn s*1.25))•KB 1 1+(sn s*1.25)^2•KB 0 2)) fun i a j b => by
    --> i : ℕ;  a : i < NB;  j : ℕ;  b : j < NB
    --> ⊢ ((q0 s 0 - (Z1 0 ^ 2 / d1 s 0) • VN RA 0 - (Z1 1 ^ 2 / d1 s 1) • VN RB 0 - (1 / k1 s) • ((1 - kap) ^ 2 • KB 2 0 + (2 * (1 - kap) * (sn s * 1.25)) • KB 1 1 + (sn s * 1.25) ^ 2 • KB 0 2)) (g1 i)) (g1 j) = KK s 0 i j
    simp only [LinearMap.sub_apply, LinearMap.add_apply, LinearMap.smul_apply, smul_eq_mul, q0_eq, ← kin1, ← ac1, kin_Ht, ac_Ht, Ht_g1 F i a j b le_rfl 1 0, Ht_g1 F i a j b le_rfl 0 1, S1_eq F i a j b, K1_eq F i a j b 2 2 0, K1_eq F i a j b 4 1 1, K1_eq F i a j b 5 0 2, KK, if_true, KX, show VN RA 0 _ _ = _ from (V1_eq F i a j b 0 (by norm_num)).1, show VN RB 0 _ _ = _ from (V1_eq F i a j b 1 (by norm_num)).1]; ring
  --> t0 : ∀ (c d : ℕ → ℝ), ∑ i ∈ range NB, c i * ∑ j ∈ range NB, KK s 0 i j * d j = ((q0 s 0 - (Z1 0 ^ 2 / d1 s 0) • VN RA 0 - (Z1 1 ^ 2 / d1 s 1) • VN RB 0 - (1 / k1 s) • ((1 - kap) ^ 2 • KB 2 0 + (2 * (1 - kap) * (sn s * 1.25)) • KB 1 1 + (sn s * 1.25) ^ 2 • KB 0 2)) (cb NB g1 c)) (cb NB g1 d)
  have t1 := cb2 (N := NB) (f := g1) (K := KK s 1) ((1-kap)•KB 1 0+(sn s*1.25)•KB 0 1) fun i a j b => by simp [KK, K1_eq F i a j b 1 1 0, K1_eq F i a j b 3 0 1]
  --> t1 : ∀ (c d : ℕ → ℝ), ∑ i ∈ range NB, c i * ∑ j ∈ range NB, KK s 1 i j * d j = (((1 - kap) • KB 1 0 + (sn s * 1.25) • KB 0 1) (cb NB g1 c)) (cb NB g1 d)
  have eY (k) (h : k ∈ range NY) : ap NY y (EY s k) = ip v (f k) := by
    unfold EY; simp only [ap_sub, ap_del _ _ h, ap_sum, ap_mul, hy, hv, map_add, ip_symm v]
    --> ⊢ (ip (f k)) v + (ip (f k)) (x 0) - ∑ x ∈ range NB, FS k x * ap NY y (XC s 0 x) = (ip (f k)) v
    rw [sub_eq_iff_eq_add, ← hx, cb_r]; congr 1; refine sum_congr rfl fun i hi => ?_
    --> i : ℕ;  hi : i ∈ range NB  ⊢ ap NY y (XC s 0 i) * (ip (f k)) (g1 i) = FS k i * ap NY y (XC s 0 i)
    rw [mul_comm, hf, cb_l]; congr 1; /-> ⊢ ∑ i_1 ∈ range NB, FC k i_1 * (ip (g1 i_1)) (g1 i) = FS k i -/ exact sum_congr rfl fun j hj => by rw [S1_eq F j (mr hj) i (mr hi)]
  have e3 : ∑ k ∈ range NY, ap NY y (EY s k)*ap NY y (T3 s k) = 2*ip v (cb NY f fun k => ap NY y (MU s k))-ze s*∑ j ∈ range JJ, pw j*√(bs (NQ+j))^3*ip v (g1 (NQ+j))^2 := by
    have : ze s*∑ j ∈ range JJ, pw j*√(bs (NQ+j))^3*ip v (g1 (NQ+j))^2 = ∑ k ∈ range NY, ww s k*ip v (f k)^2 := by
      rw [NY, Finset.sum_range_add, Finset.sum_eq_zero (s := range NO) fun k h => by simp [ww, mr h], zero_add, mul_sum]
      --> ⊢ ∑ i ∈ range JJ, ze s * (pw i * √(bs (NQ + i)) ^ 3 * (ip v) (g1 (NQ + i)) ^ 2) = ∑ x ∈ range JJ, ww s (NO + x) * (ip v) (f (NO + x)) ^ 2
      exact sum_congr rfl fun j h => by simp [ww, f2 j (mr h), mul_assoc]
    rw [this, cb_r, mul_sum, ← sum_sub_distrib]; refine sum_congr rfl fun k h => ?_
    --> k : ℕ;  h : k ∈ range NY
    --> ⊢ ap NY y (EY s k) * ap NY y (T3 s k) = 2 * (ap NY y (MU s k) * (ip v) (f k)) - ww s k * (ip v) (f k) ^ 2
    unfold T3; simp only [ap_sub, ap_mul, eY k h]; /-> ⊢ (ip v) (f k) * (2 * ap NY y (MU s k) - ww s k * (ip v) (f k)) = … -/ ring
  have eg : cb NY f (fun k => ap NY y (MU s k)) = (-es s)•x 0-Z1 0•x 1-Z1 1•x 2-g := by
    rw [← hg]; unfold GC; simp only [ap_sub, ap_mul, ap_sum, cb_sub, cb_mul, hx]
    --> ⊢ (cb NY f fun k => ap NY y (MU s k)) = … - (-es s • x 0 - Z1 0 • x 1 - Z1 1 • x 2 - cb NB g1 fun i => ∑ x ∈ range NY, FC x i * ap NY y (MU s x))
    simp only [mul_comm (FC _ _), cb_cb, hf, sub_sub_cancel]
  rw [eN, e3, eg] at P
  --> P : 0 ≤ … + (2 * (ip v) (-es s • x 0 - Z1 0 • x 1 - Z1 1 • x 2 - g) - ze s * ∑ j ∈ range JJ, pw j * √(bs (NQ + j)) ^ 3 * (ip v) (g1 (NQ + j)) ^ 2) - ∑ a ∈ range NO, ∑ b ∈ range NO, NM s a b * ((ip (Ob a)) u * (ip (Ob b)) u)
  unfold T0 T1 T2 SX at P
  simp only [ap_add, ap_sub, ap_sum, ap_mul] at P
  simp only [mul_left_comm (ap _ _ _) (_/_), ← mul_sum] at P
  simp only [mul_sub (ap _ _ _), mul_add (ap _ _ _), mul_left_comm (ap _ _ _) 2, sum_add_distrib, sum_sub_distrib, ← mul_sum] at P
  simp only [t0, t1, cb2 ip (S1_eq F), cb2 (KB 0 0) (fun i a j b => K1_eq F i a j b 0 0 0), cb2 (Ra (uw 0) RA) (fun i a j b => (V1_eq F i a j b 0 (by norm_num)).2), cb2 (Ra (uw 0) RB) (fun i a j b => (V1_eq F i a j b 1 (by norm_num)).2), hx, hg, Nat.reduceAdd] at P
  obtain ⟨k0,z0,d,c1,c2⟩ := fa14 F s hs
  --> k0 : 0 < k1 s;  z0 : 0 ≤ ze s
  --> d : ∀ c < 2, 0 < d1 s c ∧ Z1 c + d1 s c ≤ ze s * if c = 1 then 2 else 4
  --> c1 : (ze s * (th + 48e-3) + k1 s + if s = 0 then 0.1805 else 0) ≤ 1 - kap
  --> c2 : ze s * cz0 + k1 s * hcon 0 ≤ sn s * 1.25 - es s
  obtain ⟨d0,d0'⟩ := d 0 (by norm_num)
  --> d0 : 0 < d1 s 0;  d0' : Z1 0 + d1 s 0 ≤ ze s * if 0 = 1 then 2 else 4
  obtain ⟨d2,d2'⟩ := d 1 (by norm_num)
  --> d2 : 0 < d1 s 1;  d2' : Z1 1 + d1 s 1 ≤ ze s * if 1 = 1 then 2 else 4
  simp only [zero_ne_one, if_true, if_false] at d0' d2'
  --> d0' : Z1 0 + d1 s 0 ≤ ze s * 4;  d2' : Z1 1 + d1 s 1 ≤ ze s * 2
  have H := heatF F 0 (by norm_num) k0 (-v) g ((1-kap)•x 0) ((sn s*1.25)•x 0)
  --> H : 2 * ((ip (-v)) g + (kin (-v)) ((1 - kap) • x 0) + (ac (-v)) ((sn s * 1.25) • x 0)) ≤ k1 s * ((kin (-v)) (-v) + hcon 0 * (ip (-v)) (-v)) + (k1 s)⁻¹ * ∑ j ∈ range (KT 0), tw 0 j * HQ (tnode 0 j) g ((1 - kap) • x 0) ((sn s * 1.25) • x 0)
  have eH (g x y : S 1) : ∑ j ∈ range (KT 0), tw 0 j*HQ (tnode 0 j) g x y = KB 0 0 g g+2*KB 1 0 g x+KB 2 0 x x+2*KB 0 1 g y+2*KB 1 1 x y+KB 0 2 y y := by
    simp only [KB_eq, HQ, mul_sum, ← sum_add_distrib]; congr! 1; ring
  rw [eH] at H
  --> H : … ≤ … + (k1 s)⁻¹ * (((KB 0 0) g) g + 2 * ((KB 1 0) g) ((1 - kap) • x 0) + ((KB 2 0) ((1 - kap) • x 0)) ((1 - kap) • x 0) + 2 * ((KB 0 1) g) ((sn s * 1.25) • x 0) + 2 * ((KB 1 1) ((1 - kap) • x 0)) ((sn s * 1.25) • x 0) + ((KB 0 2) ((sn s * 1.25) • x 0)) ((sn s * 1.25) • x 0))
  have A := fit (uw_one 0) RA (Z1 0) d0 v (x 0) (x 1)
  --> A : 2 * Z1 0 * (((Co (uw 0) RA) v) (x 0) - (ip v) (x 1)) ≤ d1 s 0 * ((Co (uw 0) RA) v) v + Z1 0 ^ 2 / d1 s 0 * (((Co (uw 0) RA) (x 0)) (x 0) - 2 * (ip (x 0)) (x 1) + ((Ra (uw 0) RA) (x 1)) (x 1))
  have B := fit (uw_one 0) RB (Z1 1) d2 v (x 0) (x 2)
  --> B : 2 * Z1 1 * (((Co (uw 0) RB) v) (x 0) - (ip v) (x 2)) ≤ d1 s 1 * ((Co (uw 0) RB) v) v + Z1 1 ^ 2 / d1 s 1 * (((Co (uw 0) RB) (x 0)) (x 0) - 2 * (ip (x 0)) (x 2) + ((Ra (uw 0) RB) (x 2)) (x 2))
  have R := mul_le_mul_of_nonneg_left (roughF F v) z0
  --> R : ze s * (4 * ((VN RA 0) v) v + 2 * ((VN RB 0) v) v) ≤ ze s * ((th + 48e-3) * (kin v) v + cz0 * (ip v) v + ∑ j ∈ range JJ, pw j * √(bs (NQ + j)) ^ 3 * (ip v) (g1 (NQ + j)) ^ 2)
  have C : sn s*1.25*ip v v ≤ sn s*1.25*ac v v+(if s = 0 then 0.1805 else 0)*kin v v := by
    have a := ac_le v; have b := ac_kin v; norm_num at a; /-> b : (ip v) v - 0.1444 * (kin v) v ≤ (ac v) v;  a : (ac v) v ≤ (ip v) v -/ interval_cases s <;> simp <;> linarith
  have r0 := mul_le_mul_of_nonneg_right d0' (VN_pos RA 0 v)
  --> r0 : (Z1 0 + d1 s 0) * ((VN RA 0) v) v ≤ ze s * 4 * ((VN RA 0) v) v
  have r1 := mul_le_mul_of_nonneg_right d2' (VN_pos RB 0 v)
  --> r1 : (Z1 1 + d1 s 1) * ((VN RB 0) v) v ≤ ze s * 2 * ((VN RB 0) v) v
  generalize ∑ a ∈ range NO, ∑ b ∈ range NO, NM s a b*_ = N at P ⊢
  --> N : ℝ  ⊢ N ≤ ((q0 s 0) u) u
  generalize ∑ j ∈ range JJ, pw j*_*_ = J at P R
  --> J : ℝ
  --> R : ze s * (4 * ((VN RA 0) v) v + 2 * ((VN RB 0) v) v) ≤ ze s * ((th + 48e-3) * (kin v) v + cz0 * (ip v) v + J)
  simp only [hv, map_add, map_sub, map_neg, map_smul, LinearMap.neg_apply, LinearMap.sub_apply, LinearMap.add_apply, LinearMap.smul_apply, smul_eq_mul, q0_eq, ← kin1, ← ac1, VN, kin_symm (x 0) v, ac_symm (x 0) v, ip_symm (x 0) v, ip_symm (x 1), ip_symm (x 2), Co_symm _ _ (x 0) v] at P H R r0 r1 ⊢
  --> r0 : (Z1 0 + d1 s 0) * ((Co (uw 0) RA) v) v ≤ ze s * 4 * ((Co (uw 0) RA) v) v
  --> r1 : (Z1 1 + d1 s 1) * ((Co (uw 0) RB) v) v ≤ ze s * 2 * ((Co (uw 0) RB) v) v
  --> R : ze s * (4 * ((Co (uw 0) RA) v) v + 2 * ((Co (uw 0) RB) v) v) ≤ …
  --> H : 2 * (-(ip v) g + (1 - kap) * -(kin v) (x 0) + sn s * 1.25 * -(ac v) (x 0)) ≤ k1 s * (- -(kin v) v + hcon 0 * - -(ip v) v) + (k1 s)⁻¹ * (((KB 0 0) g) g + 2 * ((1 - kap) * ((KB 1 0) g) (x 0)) + (1 - kap) * ((1 - kap) * ((KB 2 0) (x 0)) (x 0)) + 2 * (sn s * 1.25 * ((KB 0 1) g) (x 0)) + 2 * (sn s * 1.25 * ((1 - kap) * ((KB 1 1) (x 0)) (x 0))) + sn s * 1.25 * (sn s * 1.25 * ((KB 0 2) (x 0)) (x 0)))
  --> ⊢ (long)
  linear_combination P+H+A+B+R+C+r0+r1+mul_le_mul_of_nonneg_right c1 (kin_pos v)+mul_le_mul_of_nonneg_right c2 (ip_pos v)
omit F in
def O2 (a b : ℕ) : S 2 := tn s11 (Ob a) (Ob b)
lemma I4_eq (a b c d) : Ra (uw 0-uw 1) 0 (O2 a b) (O2 c d) = I4 a b c d := by
  have t (a b) : O2 a b = cb NQ (fun p => cb NQ (fun q => tn s11 (g1 p) (g1 q)) (OC b)) (OC a) := by
    rw [O2, Ob, cb, map_sum, LinearMap.sum_apply]; refine sum_congr rfl fun p _ => ?_
    --> p : ℕ;  x✝ : p ∈ range NQ
    --> ⊢ ((tn s11) (OC a p • g1 p)) (Ob b) = OC a p • (fun p => cb NQ (fun q => ((tn s11) (g1 p)) (g1 q)) (OC b)) p
    rw [map_smul, LinearMap.smul_apply]; /-> ⊢ OC a p • ((tn s11) (g1 p)) (Ob b) = OC a p • (fun p => cb NQ (fun q => ((tn s11) (g1 p)) (g1 q)) (OC b)) p -/ simp [Ob, cb]
  have l {p} (h : p ∈ range NQ) : p < NB := (mr h).trans_le (NQ_le F)
  have P {p q} (h : p ∈ range NQ) (k : q ∈ range NQ) : ∀ i, 0 < ![bs p,bs q] i := Fin.forall_fin_two.2 ⟨(fa11 F).1 _ (l h), (fa11 F).1 _ (l k)⟩
  have T {p q} (h : p ∈ range NQ) (k : q ∈ range NQ) : tn s11 (g1 p) (g1 q) = G (diagonal ![bs p,bs q]) ![bv p,bv q] := by
    rw [← tn_G s11 (pd1 (P h k 0)) (pd1 (P h k 1)) (.diagonal (P h k)) (by ext (i|i) (j|j) <;> fin_cases i <;> fin_cases j <;> rfl)]
    --> ⊢ ((tn s11) (g1 p)) (g1 q) = ((tn s11) (G (diagonal fun x => ![bs p, bs q] 0) (lf s11 ![bv p, bv q]))) (G (diagonal fun x => ![bs p, bs q] 1) (rt s11 ![bv p, bv q]))
    refine congrArg₂ (fun a b => tn s11 (G _ a) (G _ b)) ?_ ?_ <;> funext i <;> fin_cases i <;> rfl
  rw [t a b, cb_l]; simp only [cb_l]; simp only [t, cb_r, I4, I3, I2, I1]
  --> ⊢ ∑ x ∈ range NQ, OC a x * ∑ x_1 ∈ range NQ, OC b x_1 * ∑ x_2 ∈ range NQ, OC c x_2 * ∑ i ∈ range NQ, OC d i * ((Ra (uw 0 - uw 1) 0) (((tn s11) (g1 x)) (g1 x_1))) (((tn s11) (g1 x_2)) (g1 i)) = ∑ p ∈ range NQ, OC a p * ∑ q ∈ range NQ, OC b q * ∑ r ∈ range NQ, OC c r * ∑ t ∈ range NQ, OC d t * I0 p q r t
  refine sum_congr rfl fun p hp => congrArg _ (sum_congr rfl fun q hq => congrArg _ (sum_congr rfl fun r hr => congrArg _ (sum_congr rfl fun t ht => congrArg _ ?_)))
  --> p : ℕ;  hp : p ∈ range NQ;  q : ℕ;  hq : q ∈ range NQ;  r : ℕ;  hr : r ∈ range NQ;  t : ℕ
  --> ht : t ∈ range NQ
  --> ⊢ ((Ra (uw 0 - uw 1) 0) (((tn s11) (g1 p)) (g1 q))) (((tn s11) (g1 r)) (g1 t)) = I0 p q r t
  rw [I0, ← S1_eq F p (l hp) r (l hr), ← S1_eq F q (l hq) t (l ht), ← (l_ip s11).tn, T hp hq, T hr ht, radN_eq]
  --> ⊢ ((Ra (uw 0 - uw 1) 0) (G (diagonal ![bs p, bs q]) ![bv p, bv q])) (G (diagonal ![bs r, bs t]) ![bv r, bv t]) = (ip (G (diagonal ![bs p, bs q]) ![bv p, bv q])) (G (diagonal ![bs r, bs t]) ![bv r, bv t]) * rad (pvt p r + pvt q t) (∑ a ∈ range 3, (pct p r a - pct q t a) ^ 2)
  refine (CRd (P hp hq) (P hr ht) _ _ (ew_one (by decide)) _ (by simp [uw, pvt, pv]) ?_).2
  --> ⊢ ∑ a ∈ range 3, (pct p r a - pct q t a) ^ 2 = ‖((Ln (uw 0 - uw 1)) fun i => ![bv r, bv t] i + (![bs r, bs t] i / (![bs p, bs q] i + ![bs r, bs t] i)) • (![bv p, bv q] i - ![bv r, bv t] i)) - 0‖ ^ 2
  rw [nsq, Ln_sub]; simp [sum_range_succ, pct, pc, bv]; /-> ⊢ (bc r 2 + bs r / (bs p + bs r) * (bc p 2 - bc r 2) - (bc t 2 + bs t / (bs q + bs t) * (bc q 2 - bc t 2))) ^ 2 = (bc r 2 - 0.933 + bs r / (bs p + bs r) * (bc p 2 - bc r 2) - (bc t 2 - 0.933 + bs t / (bs q + bs t) * (bc q 2 - bc t 2))) ^ 2 -/ ring
lemma two_el (u : S 2) : ∑ a ∈ range NO, ∑ b ∈ range NO, ∑ c ∈ range NO, ∑ d ∈ range NO, WW (a*NO+b) (c*NO+d)*(ip (O2 a b) u*ip (O2 c d) u) ≤ VE 0 1 u u := by
  set f := fun x => O2 (x/NO) (x%NO)
  set y := fun x => ip (f x) u
  have A := fit (ew_one (i := 0) (j := 1) (by decide)) 0 1 one_pos 0 u (cb N2 f fun a => ap N2 y (YY a))
  --> A : 2 * 1 * (((Co (uw 0 - uw 1) 0) 0) u - (ip 0) (cb N2 f fun a => ap N2 y (YY a))) ≤ 1 * ((Co (uw 0 - uw 1) 0) 0) 0 + 1 ^ 2 / 1 * (((Co (uw 0 - uw 1) 0) u) u - 2 * (ip u) (cb N2 f fun a => ap N2 y (YY a)) + ((Ra (uw 0 - uw 1) 0) (cb N2 f fun a => ap N2 y (YY a))) (cb N2 f fun a => ap N2 y (YY a)))
  rw [← cb2 (Ra _ _) (f := f) (fun i _ j _ => I4_eq F _ _ _ _), ip_symm u, cb_l] at A
  --> A : … ≤ 1 * ((Co (uw 0 - uw 1) 0) 0) 0 + 1 ^ 2 / 1 * (((Co (uw 0 - uw 1) 0) u) u - 2 * ∑ i ∈ range N2, ap N2 y (YY i) * (ip (f i)) u + ∑ i ∈ range N2, ap N2 y (YY i) * ∑ j ∈ range N2, I4 (i / NO) (i % NO) (j / NO) (j % NO) * ap N2 y (YY j))
  simp at A
  --> A : 0 ≤ ((Co (uw 0 - uw 1) 0) u) u - 2 * ∑ i ∈ range N2, ap N2 y (YY i) * (ip (f i)) u + ∑ i ∈ range N2, ap N2 y (YY i) * ∑ j ∈ range N2, I4 (i / NO) (i % NO) (j / NO) (j % NO) * ap N2 y (YY j)
  have : ∑ a ∈ range NO, ∑ b ∈ range NO, ∑ c ∈ range NO, ∑ d ∈ range NO, WW (a*NO+b) (c*NO+d)*(ip (O2 a b) u*ip (O2 c d) u) = ∑ i ∈ range N2, ∑ j ∈ range N2, y i*WW i j*y j := by
    rw [← sum_dm]; refine sum_congr rfl fun i _ => ?_
    --> i : ℕ;  x✝ : i ∈ range N2
    --> ⊢ ∑ c ∈ range NO, ∑ d ∈ range NO, WW (i / NO * NO + i % NO) (c * NO + d) * ((ip (O2 (i / NO) (i % NO))) u * (ip (O2 c d)) u) = ∑ j ∈ range N2, y i * WW i j * y j
    rw [← sum_dm]; refine sum_congr rfl fun j _ => ?_
    --> j : ℕ;  x✝ : j ∈ range N2
    --> ⊢ WW (i / NO * NO + i % NO) (j / NO * NO + j % NO) * ((ip (O2 (i / NO) (i % NO))) u * (ip (O2 (j / NO) (j % NO))) u) = y i * WW i j * y j
    simp only [Nat.div_add_mod', y, f]; /-> ⊢ WW i j * … = (ip (O2 (i / NO) (i % NO))) u * WW i j * (ip (O2 (j / NO) (j % NO))) u -/ ring
  rw [this, ap2]; unfold WW RY; simp only [ap_sum, ap_mul, ap_mul', ap_sub]
  --> ⊢ ∑ x ∈ range N2, ap N2 y (YY x) * ((2 * ap N2 y fun x_1 => if x_1 = x then 1 else 0) - ∑ x_1 ∈ range N2, I4 (x / NO) (x % NO) (x_1 / NO) (x_1 % NO) * ap N2 y (YY x_1)) ≤ ((VE 0 1) u) u
  rw [sum_congr rfl fun i h => by rw [ap_del _ _ h]]
  --> ⊢ ∑ i ∈ range N2, ap N2 y (YY i) * (2 * y i - ∑ x ∈ range N2, I4 (i / NO) (i % NO) (x / NO) (x % NO) * ap N2 y (YY x)) ≤ ((VE 0 1) u) u
  simp only [mul_sub, mul_left_comm _ (2:ℝ), sum_sub_distrib, ← mul_sum, VE]
  --> ⊢ 2 * ∑ i ∈ range N2, ap N2 y (YY i) * y i - ∑ x ∈ range N2, ap N2 y (YY x) * ∑ x_1 ∈ range N2, I4 (x / NO) (x % NO) (x_1 / NO) (x_1 % NO) * ap N2 y (YY x_1) ≤ ((Co (uw 0 - uw 1) 0) u) u
  simp only [show ∀ x, y x = ip (f x) u from fun _ => rfl]; /-> ⊢ 2 * ∑ x ∈ range N2, ap N2 y (YY x) * (ip (f x)) u - … ≤ ((Co (uw 0 - uw 1) 0) u) u -/ linarith
lemma mat3 {s} (hs : s < 2) (u : ℕ → ℕ → ℕ → ℝ) (h0 : u 0 1 0 = 0) (hu : ∀ a < NO, ∀ b < NO, ∀ c, u a b c = -u b a c) :
    0 ≤ ∑ a ∈ range MO, ∑ b ∈ range MO, ∑ c ∈ range MO, ∑ d ∈ range MO, ∑ e ∈ range MO, ∑ f ∈ range MO, M3 s a b c d e f*(u a b c*u d e f) := by
  obtain ⟨-,a0,b0,r,T⟩ := fa16 F
  --> a0 : pa 0 = 0;  b0 : pb 0 = 1;  r : ∀ p < NPr, pa p < MO ∧ pb p < MO
  --> T : ∀ a < MO, ∀ b < MO, ∀ c < MO, ∀ d < MO, (∑ p ∈ range NPr, if c = pa p ∧ d = pb p then (if a = pa p ∧ b = pb p then 1 else 0) - pt p * if a = pb p ∧ b = pa p then 1 else 0 else 0) = (if c = a ∧ d = b then 1 else 0) - psg a b * ((if c = a ∧ d = b then 1 else 0) + if c = b ∧ d = a then 1 else 0) ∧ (psg a b = 0 ∨ a < NO ∧ b < NO)
  have U (a) (ha : a < MO) (b) (hb : b < MO) (z) : u a b z = ∑ p ∈ range NPr, ((if a = pa p ∧ b = pb p then 1 else 0)-pt p*(if a = pb p ∧ b = pa p then 1 else 0))*u (pa p) (pb p) z := by
    have := sum_congr rfl fun c hc => sum_congr rfl fun d hd => congrArg (·*u c d z) (T a ha b hb c (mr hc) d (mr hd)).1
    --> this : ∑ c ∈ range MO, ∑ d ∈ range MO, (∑ p ∈ range NPr, if c = pa p ∧ d = pb p then (if a = pa p ∧ b = pb p then 1 else 0) - pt p * if a = pb p ∧ b = pa p then 1 else 0 else 0) * u c d z = ∑ c ∈ range MO, ∑ d ∈ range MO, ((if c = a ∧ d = b then 1 else 0) - psg a b * ((if c = a ∧ d = b then 1 else 0) + if c = b ∧ d = a then 1 else 0)) * u c d z
    refine Eq.trans ?_ (this.symm.trans ?_)
    --> ⊢ u a b z = ∑ c ∈ range MO, ∑ d ∈ range MO, ((if c = a ∧ d = b then 1 else 0) - psg a b * ((if c = a ∧ d = b then 1 else 0) + if c = b ∧ d = a then 1 else 0)) * u c d z
    · simp [sub_mul, add_mul, mul_add, ite_and, sum_add_distrib, ha, hb]
      --> ⊢ u a b z = u a b z - (psg a b * u a b z + psg a b * u b a z)
      rcases (T a ha b hb a ha b hb).2 with h|h
      --> h : psg a b = 0
      · simp [h]
      --> h : a < NO ∧ b < NO
      · simp [hu a h.1 b h.2]
    --> ⊢ ∑ c ∈ range MO, ∑ d ∈ range MO, (∑ p ∈ range NPr, if c = pa p ∧ d = pb p then … - … else 0) * u c d z = ∑ p ∈ range NPr, ((if a = pa p ∧ b = pb p then 1 else 0) - pt p * if a = pb p ∧ b = pa p then 1 else 0) * u (pa p) (pb p) z
    · simp only [sum_mul]; rw [Finset.sum_comm_cycle]; refine sum_congr rfl fun p hp => ?_
      --> p : ℕ;  hp : p ∈ range NPr
      --> ⊢ ∑ x ∈ range MO, ∑ y ∈ range MO, (if x = pa p ∧ y = pb p then … else 0) * u x y z = …
      generalize (_-_ : ℝ) = q; /-> q : ℝ  ⊢ ∑ x ∈ range MO, ∑ y ∈ range MO, (if x = pa p ∧ y = pb p then q else 0) * u x y z = q * u (pa p) (pb p) z -/ simp [ite_and, r p (mr hp)]
  have K (m : ℕ → ℕ → ℕ → ℝ) : ∑ a ∈ range MO, ∑ b ∈ range MO, ∑ c ∈ range MO, m a b c*u a b c = ∑ x ∈ range (NPr*MO), (m (pa (x/MO)) (pb (x/MO)) (x%MO)-pt (x/MO)*m (pb (x/MO)) (pa (x/MO)) (x%MO))*u (pa (x/MO)) (pb (x/MO)) (x%MO) := by
    rw [sum_dm _ _ fun p c => (m (pa p) (pb p) c-pt p*m (pb p) (pa p) c)*u (pa p) (pb p) c, Finset.sum_comm_cycle, sum_comm (s := range NPr)]
    --> ⊢ ∑ z ∈ range MO, ∑ x ∈ range MO, ∑ y ∈ range MO, m x y z * u x y z = ∑ y ∈ range MO, ∑ x ∈ range NPr, (m (pa x) (pb x) y - pt x * m (pb x) (pa x) y) * u (pa x) (pb x) y
    refine sum_congr rfl fun c _ => ?_
    --> c : ℕ;  x✝ : c ∈ range MO
    --> ⊢ ∑ x ∈ range MO, ∑ y ∈ range MO, m x y c * u x y c = ∑ x ∈ range NPr, (m (pa x) (pb x) c - pt x * m (pb x) (pa x) c) * u (pa x) (pb x) c
    rw [sum_congr rfl fun a ha => sum_congr rfl fun b hb => by rw [U a (mr ha) b (mr hb), mul_sum], Finset.sum_comm_cycle]
    --> ⊢ ∑ z ∈ range NPr, ∑ x ∈ range MO, ∑ y ∈ range MO, m x y c * (((if x = pa z ∧ y = pb z then 1 else 0) - pt z * if x = pb z ∧ y = pa z then 1 else 0) * u (pa z) (pb z) c) = …
    refine sum_congr rfl fun p hp => ?_
    --> p : ℕ;  hp : p ∈ range NPr
    --> ⊢ ∑ x ∈ range MO, ∑ y ∈ range MO, m x y c * (((if x = pa p ∧ y = pb p then 1 else 0) - pt p * if x = pb p ∧ y = pa p then 1 else 0) * u (pa p) (pb p) c) = (m (pa p) (pb p) c - pt p * m (pb p) (pa p) c) * u (pa p) (pb p) c
    simp [sub_mul, mul_sub, ite_and, r p (mr hp)]; /-> ⊢ m (pb p) (pa p) c * (pt p * u (pa p) (pb p) c) = pt p * m (pb p) (pa p) c * u (pa p) (pb p) c -/ ring
  refine (fa17 F s hs fun x => u (pa (x/MO)) (pb (x/MO)) (x%MO)).trans_eq ?_
  --> ⊢ ∑ i ∈ range (NPr * MO), ∑ j ∈ range (NPr * MO), u (pa (i / MO)) (pb (i / MO)) (i % MO) * (fun x y => Mh s (pa (x / MO)) (pb (x / MO)) (x % MO) (y / MO) (y % MO) - pt (x / MO) * Mh s (pb (x / MO)) (pa (x / MO)) (x % MO) (y / MO) (y % MO) + ↑(if x = 0 ∧ y = 0 then 1000 else 0)) i j * u (pa (j / MO)) (pb (j / MO)) (j % MO) = …
  simp only [show ∀ a b c : ℝ, a*(b*c) = a*c*b by intros; ring, ← sum_mul]
  rw [K]; simp only [K, mul_sum, ← sum_sub_distrib, sum_mul]
  refine sum_congr rfl fun x _ => sum_congr rfl fun y _ => ?_
  --> x : ℕ;  x✝¹ : x ∈ range (NPr * MO);  y : ℕ;  x✝ : y ∈ range (NPr * MO)  ⊢ (long)
  split_ifs with h
  --> h : x = 0 ∧ y = 0  ⊢ (long)
  · simp [h.1, a0, b0, h0]
  --> h : ¬(x = 0 ∧ y = 0)  ⊢ (long)
  · simp only [Mh]; ring
end
section
open Numerics
open Function (update)
def wr (y : Space) : ℝ := ((1+‖y‖)^4)⁻¹
lemma wr_pos (y) : 0 < wr y := by unfold wr; positivity
lemma wr_le (y) : wr y ≤ 1 := inv_le_one_of_one_le₀ (one_le_pow₀ (by simp))
lemma wr_int : Integrable wr := by
  refine (integrable_one_add_norm (E := Space) (r := 4) (by simp; norm_num)).congr (ae_of_all _ fun y => ?_)
  simp only [wr]; rw [rpow_neg (by positivity)]; norm_cast
def Wr (x : X n) := ∏ i, wr (x i)
lemma Wr_pos (x : X n) : 0 < Wr x := Finset.prod_pos fun _ _ => wr_pos _
lemma Wr_le (x : X n) : Wr x ≤ 1 := Finset.prod_le_one (fun _ _ => (wr_pos _).le) fun _ _ => wr_le _
lemma S_bd (f : S n) : ∃ C ≥ 0, ∀ x, |f x| ≤ C*Wr x := by
  obtain ⟨C,h⟩ := dcomp (.id ℝ _) f (4*n) 0
  --> C : ℝ
  --> h : ∀ (x : X n), (1 + ‖(ContinuousLinearMap.id ℝ (X n)) x‖) ^ (4 * n) * ‖iteratedFDeriv ℝ 0 (⇑f ∘ ⇑(ContinuousLinearMap.id ℝ (X n))) x‖ ≤ C
  refine ⟨C, le_trans (by positivity) (h 0), fun x => ?_⟩
  --> x : X n
  simp only [Wr, wr, Finset.prod_inv_distrib]; rw [le_mul_inv_iff₀' (by positivity)]
  --> ⊢ (∏ x_1, (1 + ‖x x_1‖) ^ 4) * |f x| ≤ C
  refine le_trans ?_ (h x); simp; gcongr
  --> ⊢ ∏ x_1, (1 + ‖x x_1‖) ^ 4 ≤ (1 + ‖x‖) ^ (4 * n)
  exact (Finset.prod_le_prod (g := fun _ => (1+‖x‖)^4) (by intros; positivity) fun i _ => by gcongr; exact norm_le_pi_norm x i).trans (by simp [pow_mul])
def Dm : Submodule ℝ (X 3 → ℝ) where
  carrier := {f | Measurable f ∧ ∃ C ≥ 0, ∀ x, |f x| ≤ C*Wr x}
  zero_mem' := ⟨measurable_const, 0, by simp⟩
  add_mem' := fun {f g} ⟨a,C,c,h⟩ ⟨b,D,d,k⟩ => ⟨a.add b, C+D, by positivity, fun x => (abs_add_le (f x) (g x)).trans (by linarith [h x, k x])⟩
  smul_mem' := fun r f ⟨a,C,c,h⟩ => ⟨a.const_mul r, |r| *C, by positivity, fun x => by simp only [Pi.smul_apply, smul_eq_mul, abs_mul, mul_assoc]; gcongr; /-> ⊢ |f x| ≤ C * Wr x -/ exact h x⟩
def toD : S 3 →ₗ[ℝ] Dm := ⟨⟨fun f => ⟨f, f.continuous.measurable, S_bd f⟩, fun _ _ => rfl⟩, fun _ _ => rfl⟩
lemma toD_eq (f x) : (toD f).1 x = f x := rfl
lemma Dm_int (f : Dm) {α} [MeasurableSpace α] {μ : Measure α} {g : α → ℝ} (i : Integrable g μ) {t : α → X 3} (h : Measurable t) : Integrable (fun y => g y*f.1 (t y)) μ := by
  obtain ⟨a,C,c,b⟩ := f.2
  --> a : Measurable ↑f;  C : ℝ;  c : C ≥ 0;  b : ∀ (x : X 3), |↑f x| ≤ C * Wr x
  exact i.mul_bdd (a.comp h).aestronglyMeasurable (ae_of_all _ fun y => (b _).trans (mul_le_of_le_one_right c (Wr_le _)))
lemma Dm_mul (f g : Dm) : Integrable fun x => f.1 x*g.1 x := by
  obtain ⟨a,C,c,b⟩ := f.2
  --> a : Measurable ↑f;  C : ℝ;  c : C ≥ 0;  b : ∀ (x : X 3), |↑f x| ≤ C * Wr x
  exact Dm_int g (((Integrable.fintype_prod fun _ => wr_int).const_mul C).mono' a.aestronglyMeasurable (ae_of_all _ b)) measurable_id
def II : LinearMap.BilinForm ℝ Dm := LinearMap.mk₂ ℝ (fun f g => ∫ x, f.1 x*g.1 x)
  (by intros; simp [add_mul, integral_add (Dm_mul _ _) (Dm_mul _ _)]) (by intros; /-> c✝ : ℝ;  m✝ n✝ : ↥Dm  ⊢ ∫ (x : X 3), ↑(c✝ • m✝) x * ↑n✝ x = c✝ • ∫ (x : X 3), ↑m✝ x * ↑n✝ x -/ simp [mul_assoc, integral_const_mul])
  (by intros; simp [mul_add, integral_add (Dm_mul _ _) (Dm_mul _ _)]) (by intro c f g; /-> c : ℝ;  f g : ↥Dm  ⊢ ∫ (x : X 3), ↑f x * ↑(c • g) x = c • ∫ (x : X 3), ↑f x * ↑g x -/ simp [mul_left_comm _ c, integral_const_mul])
lemma II_hi (f g : Dm) : HI (fun x => f.1 x*g.1 x) (II f g) := ⟨Dm_mul f g, rfl⟩
lemma II_symm (f g) : II f g = II g f := (II_hi f g).eq (II_hi g f) fun _ => mul_comm _ _
def ob (a : ℕ) (y : Space) := Ob a (e1 y)
@[fun_prop] lemma ob_c (a) : Measurable (ob a) := ((Ob a).continuous.comp e1.continuous).measurable
lemma ob_bd (a) : ∃ C ≥ 0, ∀ y, |ob a y| ≤ C*wr y := by obtain ⟨C,c,h⟩ := S_bd (Ob a); /-> C : ℝ;  c : C ≥ 0;  h : ∀ (x : X 1), |(Ob a) x| ≤ C * Wr x -/ exact ⟨C,c,fun y => by simpa [Wr, ob] using h (e1 y)⟩
lemma ob_int (a) : Integrable (ob a) := by obtain ⟨C,c,h⟩ := ob_bd a; /-> C : ℝ;  c : C ≥ 0;  h : ∀ (y : Space), |ob a y| ≤ C * wr y -/ exact (wr_int.const_mul C).mono' (ob_c a).aestronglyMeasurable (ae_of_all _ h)
lemma ob_0 (a) (y : X 1) : ob a (y 0) = Ob a y := congrArg (Ob a) (e1.apply_symm_apply y)
lemma ob_ip (a) (f : S 1) : ∫ y, ob a y*f (e1 y) = ip (Ob a) f := (e1_int _).trans (ip_hi _ _).2
def Ko (i : Fin 3) (a b : ℕ) : Dm →ₗ[ℝ] Dm where
  toFun f := ⟨fun x => ob a (x i)*∫ y, ob b y*f.1 (update x i y), by
    --> ⊢ (fun x => ob a (x i) * ∫ (y : Space), ob b y * ↑f (update x i y)) ∈ Dm
    obtain ⟨m,C,c,h⟩ := f.2
    --> m : Measurable ↑f;  C : ℝ;  c : C ≥ 0;  h : ∀ (x : X 3), |↑f x| ≤ C * Wr x
    obtain ⟨A,a0,hA⟩ := ob_bd a
    --> A : ℝ;  a0 : A ≥ 0;  hA : ∀ (y : Space), |ob a y| ≤ A * wr y
    refine ⟨Measurable.mul (by fun_prop) (StronglyMeasurable.integral_prod_right' (((ob_c b).comp measurable_snd).mul (m.comp measurable_update')).stronglyMeasurable).measurable, (∫ y, |ob b y|)*(A*C), by positivity, fun x => ?_⟩
    --> x : X 3  ⊢ |… x| ≤ (∫ (y : Space), |ob b y|) * (A * C) * Wr x
    dsimp only; rw [← integral_const_mul, mul_assoc, ← integral_mul_const]
    --> ⊢ |∫ (a_1 : Space), ob a (x i) * (ob b a_1 * ↑f (update x i a_1))| ≤ ∫ (a : Space), |ob b a| * (A * C * Wr x)
    refine norm_integral_le_of_norm_le ((ob_int b).abs.mul_const _) (ae_of_all _ fun y => ?_) (G := ℝ)
    --> y : Space  ⊢ ‖ob a (x i) * (ob b y * ↑f (update x i y))‖ ≤ |ob b y| * (A * C * Wr x)
    rw [norm_eq_abs, mul_left_comm, abs_mul, abs_mul]; refine mul_le_mul_of_nonneg_left ?_ (abs_nonneg _)
    --> ⊢ |ob a (x i)| * |↑f (update x i y)| ≤ A * C * Wr x
    refine (mul_le_mul (hA _) (h _) (abs_nonneg _) (mul_nonneg a0 (wr_pos _).le)).trans (le_trans (le_of_eq ?_) (mul_le_of_le_one_right (by have := Wr_pos x; positivity) (wr_le y)))
    --> ⊢ A * wr (x i) * (C * Wr (update x i y)) = A * C * Wr x * wr y
    fin_cases i <;> simp [Wr, Fin.prod_univ_three] <;> ring⟩
  map_add' f g := by ext x; /-> x : X 3  ⊢ ↑⟨fun x => ob a (x i) * ∫ (y : Space), ob b y * ↑(f + g) (update x i y), ⋯⟩ x = ↑(⟨fun x => ob a (x i) * ∫ (y : Space), ob b y * ↑f (update x i y), ⋯⟩ + ⟨fun x => ob a (x i) * ∫ (y : Space), ob b y * ↑g (update x i y), ⋯⟩) x -/ simp [mul_add, integral_add (Dm_int _ (ob_int b) (measurable_update x)) (Dm_int _ (ob_int b) (measurable_update x))]
  map_smul' c f := by ext x; /-> x : X 3  ⊢ ↑⟨fun x => ob a (x i) * ∫ (y : Space), ob b y * ↑(c • f) (update x i y), ⋯⟩ x = ↑((RingHom.id ℝ) c • ⟨fun x => ob a (x i) * ∫ (y : Space), ob b y * ↑f (update x i y), ⋯⟩) x -/ simp [mul_left_comm _ c, integral_const_mul]
lemma Ko_eq (i a b f x) : (Ko i a b f).1 x = ob a (x i)*∫ y, ob b y*f.1 (update x i y) := rfl
lemma Ko2 {i j} (h : i ≠ j) (a b c d f x) : (Ko i a b (Ko j c d f)).1 x = ob a (x i)*ob c (x j)*∫ y, ∫ z, ob b y*ob d z*f.1 (update (update x i y) j z) := by
  simp only [Ko_eq, Function.update_of_ne h.symm, mul_left_comm _ (ob c (x j)), mul_assoc, integral_const_mul]
lemma Ko_comm {i j} (h : i ≠ j) (a b c d f) : Ko i a b (Ko j c d f) = Ko j c d (Ko i a b f) := by
  ext x; rw [Ko2 h, Ko2 h.symm, integral_integral_swap (by exact Dm_int f ((ob_int b).mul_prod (ob_int d)) (by fun_prop)), mul_comm (ob a _)]
  --> x : X 3
  --> ⊢ ob c (x j) * ob a (x i) * ∫ (y : Space) (x_1 : Space), ob b x_1 * ob d y * ↑f (update (update x i x_1) j y) = ob c (x j) * ob a (x i) * ∫ (y : Space) (z : Space), ob d y * ob b z * ↑f (update (update x j y) i z)
  simp only [Function.update_comm h, mul_comm (ob b _)]
lemma jn_up (e : Sp m k n) (y z i t) : update (jn e y z) (e (.inl i)) t = jn e (update y i t) z := by apply sp_ext e <;> simp [Function.update_apply]
lemma up1 (y : X 1) (t) : update y 0 t = e1 t := by funext i; /-> i : Fin 1  ⊢ update y 0 t i = e1 t i -/ simp [Subsingleton.elim i 0]
lemma exS : ∀ i : Fin 3, ∃ e : Sp 1 2 3, e (.inl 0) = i := fun i => ⟨finSumFinEquiv.trans (Equiv.swap (0 : Fin 3) i), by change Equiv.swap 0 i 0 = i; simp⟩
lemma Ko_hi (e : Sp 1 2 3) (a b) (f g : Dm) : HI (fun z => (∫ y, ob b y*f.1 (jn e (e1 y) z))*∫ y, ob a y*g.1 (jn e (e1 y) z)) (II (Ko (e (.inl 0)) a b f) g) := (II_hi _ _).fub e fun z => by
  --> ⊢ HI (fun y => ↑((Ko (e (Sum.inl 0)) a b) f) (jn e y z) * ↑g (jn e y z)) ((∫ (y : Space), ob b y * ↑f (jn e (e1 y) z)) * ∫ (y : Space), ob a y * ↑g (jn e (e1 y) z))
  refine (HI.mul (f := fun y => Ob a y*g.1 (jn e y z)) ⟨Dm_int g (Ob a).integrable ((jL e).continuous.measurable.comp measurable_prodMk_right), (e1_int _).symm⟩ _).cg fun y => ?_
  --> y : X 1  ⊢ … * ((Ob a) y * ↑g (jn e y z)) = ↑((Ko (e (Sum.inl 0)) a b) f) (jn e y z) * ↑g (jn e y z)
  simp only [Ko_eq, jn_up, up1, jn_l, ob_0]; /-> ⊢ … = ((Ob a) y * ∫ (y : Space), ob b y * ↑f (jn e (e1 y) z)) * ↑g (jn e y z) -/ ring
lemma Ko_adj (i a b f g) : II (Ko i a b f) g = II f (Ko i b a g) := by
  obtain ⟨e,rfl⟩ := exS i; rw [II_symm f]; /-> e : Sp 1 2 3  ⊢ (II ((Ko (e (Sum.inl 0)) a b) f)) g = (II ((Ko (e (Sum.inl 0)) b a) g)) f -/ exact (Ko_hi e a b f g).eq (Ko_hi e b a g f) fun _ => mul_comm _ _
def po (i : Fin 3) (a : ℕ) : Dm →ₗ[ℝ] Dm := if a < NO then Ko i 0 a else .id-∑ b ∈ range NO, Ko i b b
lemma po_lt {a} (h : a < NO) (i) : po i a = Ko i 0 a := if_pos h
lemma po_comm (i j) (h : i ≠ j) (a b f) : po i a (po j b f) = po j b (po i a f) := by
  have c (a b c d) : Commute (Ko i a b) (Ko j c d) := LinearMap.ext (Ko_comm h a b c d)
  have k (T : Module.End ℝ Dm) (j b) (h : ∀ c d, Commute T (Ko j c d)) : Commute T (po j b) := by
    unfold po; split_ifs; /-> h✝ : b < NO  ⊢ Commute T (Ko j 0 b) -/ exacts [h _ _, (Commute.one_right T).sub_right (Commute.sum_right (range NO) (fun b => Ko j b b) T fun _ _ => h _ _)]
  exact LinearMap.congr_fun (k _ j b fun _ _ => (k _ i a fun _ _ => (c _ _ _ _).symm).symm) f
lemma o3 (e : Sp 2 1 3) (a b v y z) : (Ko (e (.inl 0)) 0 a (Ko (e (.inl 1)) 0 b (toD v))).1 (jn e y z) = O2 0 0 y*ip (O2 a b) (sl e z v) := by
  have o (a b y) : O2 a b y = ob a (y 0)*ob b (y 1) := by rw [O2, tn_eq, ← ob_0, ← ob_0]; /-> ⊢ ob a (lf s11 y 0) * ob b (rt s11 y 0) = ob a (y 0) * ob b (y 1) -/ rfl
  rw [Ko2 (by simp), jn_l, jn_l, o, ← (l_ip (sw s11) _ _).2, ← e1_int]; congr 2; funext p
  --> p : Space
  --> ⊢ ∫ (z_1 : Space), ob a p * ob b z_1 * ↑(toD v) (update (update (jn e y z) (e (Sum.inl 0)) p) (e (Sum.inl 1)) z_1) = (ip ((sl (sw s11) (e1 p)) (O2 a b))) ((sl (sw s11) (e1 p)) ((sl e z) v))
  rw [← (ip_hi _ _).2, ← e1_int]; congr 1; funext q
  --> q : Space
  --> ⊢ ob a p * ob b q * ↑(toD v) (update … (e (Sum.inl 1)) q) = ((sl (sw s11) (e1 p)) (O2 a b)) (e1 q) * ((sl (sw s11) (e1 p)) ((sl e z) v)) (e1 q)
  have : jn (sw s11) (e1 q) (e1 p) = update (update y 0 p) 1 q := by funext i; /-> i : Fin 2  ⊢ jn (sw s11) (e1 q) (e1 p) i = update (update y 0 p) 1 q i -/ fin_cases i <;> rfl
  simp [sl_eq, this, o, jn_up, toD_eq]
variable (F : Facts)
include F
lemma Ko_mul {b c} (hb : b < NO) (hc : c < NO) (i a d f) : Ko i a b (Ko i c d f) = if b = c then Ko i a d f else 0 := by
  ext x; simp only [Ko_eq, Function.update_self, Function.update_idem, ← mul_assoc, integral_mul_const]
  --> x : X 3
  --> ⊢ (ob a (x i) * ∫ (a : Space), ob b a * ob c a) * ∫ (y : Space), ob d y * ↑f (update x i y) = ↑(if b = c then (Ko i a d) f else 0) x
  rw [show ∫ y, ob b y*ob c y = _ from ob_ip b (Ob c), Ob_on F hb hc]; /-> ⊢ (ob a (x i) * if b = c then 1 else 0) * … = … -/ split_ifs <;> simp [Ko_eq]
lemma NO_pos : 0 < NO := by have := (fa13 F).1; /-> this : 1 < NO -/ omega
lemma pars (i f g) : ∑ a ∈ range MO, II (po i a f) (po i a g) = II f g := by
  rw [MO, sum_range_succ, sum_congr rfl fun a h => by rw [po_lt (mr h), Ko_adj, Ko_mul F (NO_pos F) (NO_pos F), if_pos rfl], Finset.sum_eq_multiset_sum, ← Finset.sum_eq_multiset_sum]
  --> ⊢ ∑ x ∈ range NO, (II f) ((Ko i x x) g) + (II ((po i NO) f)) ((po i NO) g) = (II f) g
  have : ∑ a ∈ range NO, ∑ b ∈ range NO, II f (Ko i b b (Ko i a a g)) = ∑ a ∈ range NO, II f (Ko i a a g) := sum_congr rfl fun a ha => by
    --> a : ℕ;  ha : a ∈ range NO
    --> ⊢ ∑ b ∈ range NO, (II f) ((Ko i b b) ((Ko i a a) g)) = (II f) ((Ko i a a) g)
    rw [← map_sum, sum_congr rfl fun b hb => Ko_mul F (mr hb) (mr ha) _ _ _ _]; /-> ⊢ (II f) (∑ b ∈ range NO, if b = a then (Ko i b a) g else 0) = (II f) ((Ko i a a) g) -/ simp [mr ha]
  rw [sum_comm] at this
  --> this : ∑ y ∈ range NO, ∑ x ∈ range NO, (II f) ((Ko i y y) ((Ko i x x) g)) = ∑ a ∈ range NO, (II f) ((Ko i a a) g)
  simp [po, Ko_adj, this]
lemma one3 {s} (hs : s < 2) (i v) : ∑ a ∈ range MO, ∑ b ∈ range MO, Nx s a b*II (po i a (toD v)) (po i b (toD v)) ≤ q0 s i v v := by
  obtain ⟨e,rfl⟩ := exS i
  --> e : Sp 1 2 3
  --> ⊢ ∑ a ∈ range MO, ∑ b ∈ range MO, Nx s a b * (II ((po (e (Sum.inl 0)) a) (toD v))) ((po (e (Sum.inl 0)) b) (toD v)) ≤ ((q0 s (e (Sum.inl 0))) v) v
  simp only [Nx, ite_mul, zero_mul]; rw [sum_cut2 (M := MO) (Nat.le_succ _)]
  --> ⊢ ∑ i ∈ range NO, ∑ j ∈ range NO, NM s i j * (II ((po (e (Sum.inl 0)) i) (toD v))) ((po (e (Sum.inl 0)) j) (toD v)) ≤ ((q0 s (e (Sum.inl 0))) v) v
  have L : Lift e (q0 s 0) (q0 s (e (.inl 0))) := (((((l_ki e 0).mul _).add ((l_ai e 0).mul _)).sub ((l_ip e).mul _)).sub ((l_VN e _ 0).mul _)).sub ((l_VN e _ 0).mul _)
  refine (HI.sum _ fun a ha => HI.sum _ fun b hb => HI.mul ?_ _).le (L v v) fun z => one_el F hs (sl e z v)
  --> a : ℕ;  ha : a ∈ range NO;  b : ℕ;  hb : b ∈ range NO
  --> ⊢ HI (fun z => (ip (Ob a)) ((sl e z) v) * (ip (Ob b)) ((sl e z) v)) ((II ((po (e (Sum.inl 0)) a) (toD v))) ((po (e (Sum.inl 0)) b) (toD v)))
  rw [po_lt (mr ha), po_lt (mr hb), ← Ko_adj, Ko_mul F (NO_pos F) (NO_pos F), if_pos rfl]
  --> ⊢ HI … ((II ((Ko (e (Sum.inl 0)) b a) (toD v))) (toD v))
  simp only [← ob_ip]; /-> ⊢ HI (fun z => (∫ (y : Space), ob a y * ((sl e z) v) (e1 y)) * ∫ (y : Space), ob b y * ((sl e z) v) (e1 y)) … -/ exact Ko_hi e b a (toD v) (toD v)
lemma two3 (i j l : Fin 3) (h : Function.Bijective (Sum.elim ![i,j] ![l])) (v) : ∑ a ∈ range MO, ∑ b ∈ range MO, ∑ c ∈ range MO, ∑ d ∈ range MO, Wx a b c d*II (po i a (po j b (toD v))) (po i c (po j d (toD v))) ≤ (1-dl 2-dW)*VE i j v v := by
  obtain ⟨e,rfl,rfl⟩ : ∃ e : Sp 2 1 3, e (.inl 0) = i ∧ e (.inl 1) = j := ⟨mkS i j l h, rfl, rfl⟩
  --> ⊢ ∑ a ∈ range MO, ∑ b ∈ range MO, ∑ c ∈ range MO, ∑ d ∈ range MO, Wx a b c d * (II ((po (e (Sum.inl 0)) a) ((po (e (Sum.inl 1)) b) (toD v)))) ((po (e (Sum.inl 0)) c) ((po (e (Sum.inl 1)) d) (toD v))) ≤ (1 - dl 2 - dW) * ((VE (e (Sum.inl 0)) (e (Sum.inl 1))) v) v
  simp only [Wx, ite_mul, zero_mul, ite_and, Finset.sum_ite_irrel, Finset.sum_const_zero, sum_cut (N := NO) (M := MO) (Nat.le_succ _), mul_assoc, ← mul_sum]
  --> ⊢ (1 - dl 2 - dW) * ∑ i ∈ range NO, ∑ i_1 ∈ range NO, ∑ i_2 ∈ range NO, ∑ i_3 ∈ range NO, WW (i * NO + i_1) (i_2 * NO + i_3) * (II ((po (e (Sum.inl 0)) i) ((po (e (Sum.inl 1)) i_1) (toD v)))) ((po (e (Sum.inl 0)) i_2) ((po (e (Sum.inl 1)) i_3) (toD v))) ≤ …
  refine mul_le_mul_of_nonneg_left ?_ (by linarith [(fa16 F).1])
  --> ⊢ ∑ i ∈ range NO, ∑ i_1 ∈ range NO, ∑ i_2 ∈ range NO, ∑ i_3 ∈ range NO, WW (i * NO + i_1) (i_2 * NO + i_3) * (II ((po (e (Sum.inl 0)) i) ((po (e (Sum.inl 1)) i_1) (toD v)))) ((po (e (Sum.inl 0)) i_2) ((po (e (Sum.inl 1)) i_3) (toD v))) ≤ ((VE (e (Sum.inl 0)) (e (Sum.inl 1))) v) v
  refine (HI.sum _ fun a ha => HI.sum _ fun b hb => HI.sum _ fun c hc => HI.sum _ fun d hd => HI.mul ?_ _).le (l_VE e (i := 0) (j := 1) (by decide) v v) fun z => two_el F (sl e z v)
  --> a : ℕ;  ha : a ∈ range NO;  b : ℕ;  hb : b ∈ range NO;  c : ℕ;  hc : c ∈ range NO;  d : ℕ
  --> hd : d ∈ range NO
  --> ⊢ HI (fun z => (ip (O2 a b)) ((sl e z) v) * (ip (O2 c d)) ((sl e z) v)) ((II ((po (e (Sum.inl 0)) a) ((po (e (Sum.inl 1)) b) (toD v)))) ((po (e (Sum.inl 0)) c) ((po (e (Sum.inl 1)) d) (toD v))))
  rw [po_lt (mr ha), po_lt (mr hb), po_lt (mr hc), po_lt (mr hd)]
  --> ⊢ HI … ((II ((Ko (e (Sum.inl 0)) 0 a) ((Ko (e (Sum.inl 1)) 0 b) (toD v)))) ((Ko (e (Sum.inl 0)) 0 c) ((Ko (e (Sum.inl 1)) 0 d) (toD v))))
  refine (II_hi _ _).fub e fun z => (((ip_hi (O2 0 0) (O2 0 0)).mul (ip (O2 a b) (sl e z v)*ip (O2 c d) (sl e z v))).cg fun y => by rw [o3, o3]; ring).val ?_
  --> z : X 1  ⊢ … * (ip (O2 0 0)) (O2 0 0) = (ip (O2 a b)) ((sl e z) v) * (ip (O2 c d)) ((sl e z) v)
  rw [O2.eq_1 0 0, (l_ip s11).tn, Ob_on F (NO_pos F) (NO_pos F)]; /-> ⊢ … * ((if 0 = 0 then 1 else 0) * if 0 = 0 then 1 else 0) = … -/ simp
lemma gap : ∃ w : S 3 →ₗ[ℝ] ℝ, ∀ v ∈ As, w v = 0 → ∀ s < 2, 0 ≤ al s*ip v v+q0 s 0 v v+q0 s 1 v v+q0 s 2 v v+(1-dl 2-dW)*(VE 0 1 v v+VE 0 2 v v+VE 1 2 v v) := by
  have N0 := NO_pos F
  --> N0 : 0 < NO
  obtain ⟨p,hp⟩ : ∃ p, ob 0 p ≠ 0 := by
    by_contra! h; have := ob_ip 0 (Ob 0); /-> h : ∀ (p : Space), ob 0 p = 0;  this : ∫ (y : Space), ob 0 y * (Ob 0) (e1 y) = (ip (Ob 0)) (Ob 0)  ⊢ False -/ simp [h, Ob_on F N0 N0] at this
  refine ⟨LinearMap.proj (fun _ => p) ∘ₗ Dm.subtype ∘ₗ po 0 0 ∘ₗ po 1 1 ∘ₗ po 2 0 ∘ₗ toD, fun v hv w s hs => ?_⟩
  --> v : S 3;  hv : v ∈ As
  --> w : ((LinearMap.proj fun x => p) ∘ₗ Dm.subtype ∘ₗ po 0 0 ∘ₗ po 1 1 ∘ₗ po 2 0 ∘ₗ toD) v = 0;  s : ℕ
  --> hs : s < 2
  have c01 := po_comm 0 1 (by decide); have c02 := po_comm 0 2 (by decide); have c12 := po_comm 1 2 (by decide)
  --> c01 : ∀ (a b : ℕ) (f : ↥Dm), (po 0 a) ((po 1 b) f) = (po 1 b) ((po 0 a) f)
  --> c02 : ∀ (a b : ℕ) (f : ↥Dm), (po 0 a) ((po 2 b) f) = (po 2 b) ((po 0 a) f)
  --> c12 : ∀ (a b : ℕ) (f : ↥Dm), (po 1 a) ((po 2 b) f) = (po 2 b) ((po 1 a) f)
  obtain ⟨C,hC⟩ : ∃ C, ∀ x, (po 0 0 (po 1 1 (po 2 0 (toD v)))).1 x = ob 0 (x 0)*(ob 0 (x 1)*(ob 0 (x 2)*C)) := ⟨∫ a, ob 0 a*∫ b, ob 1 b*∫ c, ob 0 c*v ![a,b,c], fun x => by
    --> x : X 3
    --> ⊢ ↑((po 0 0) ((po 1 1) ((po 2 0) (toD v)))) x = ob 0 (x 0) * (ob 0 (x 1) * (ob 0 (x 2) * ∫ (a : Space), ob 0 a * ∫ (b : Space), ob 1 b * ∫ (c : Space), ob 0 c * v ![a, b, c]))
    have this (a b c) : update (update (update x 0 a) 1 b) 2 c = ![a,b,c] := by funext i; /-> i : Fin 3  ⊢ update (update (update x 0 a) 1 b) 2 c i = ![a, b, c] i -/ fin_cases i <;> rfl
    simp only [po_lt N0, po_lt (fa13 F).1, Ko_eq, this, toD_eq, ← integral_const_mul]
    --> ⊢ ∫ (a : Space) (a_1 : Space) (a_2 : Space), ob 0 (x 0) * (ob 0 a * (ob 0 (update x 0 a 1) * (ob 1 a_1 * (ob 0 (update (update x 0 a) 1 a_1 2) * (ob 0 a_2 * v ![a, a_1, a_2]))))) = ∫ (a : Space) (a_1 : Space) (a_2 : Space), ob 0 (x 0) * (ob 0 (x 1) * (ob 0 (x 2) * (ob 0 a * (ob 1 a_1 * (ob 0 a_2 * v ![a, a_1, a_2])))))
    congr! 6; simp [-mul_eq_mul_left_iff]; /-> ⊢ ob 0 (x 0) * (ob 0 x✝² * (ob 0 (x 1) * (ob 1 x✝¹ * (ob 0 (x 2) * (ob 0 x✝ * v ![x✝², x✝¹, x✝]))))) = ob 0 (x 0) * (ob 0 (x 1) * (ob 0 (x 2) * (ob 0 x✝² * (ob 1 x✝¹ * (ob 0 x✝ * v ![x✝², x✝¹, x✝]))))) -/ ring⟩
  have C0 : C = 0 := by simpa [hp] using (hC _).symm.trans w
  have A (a) (ha : a < NO) (b) (hb : b < NO) : po 0 a (po 1 b (toD v)) = -po 0 b (po 1 a (toD v)) := by
    rw [c01 b]; ext x; simp only [po_lt ha, po_lt hb, Submodule.coe_neg, Pi.neg_apply]
    --> x : X 3  ⊢ ↑((Ko 0 0 a) ((Ko 1 0 b) (toD v))) x = -↑((Ko 1 0 a) ((Ko 0 0 b) (toD v))) x
    rw [Ko2 (by decide), Ko2 (by decide), mul_comm (ob 0 _)]
    --> ⊢ ob 0 (x 1) * ob 0 (x 0) * ∫ (y : Space) (z : Space), ob a y * ob b z * ↑(toD v) (update (update x 0 y) 1 z) = -(ob 0 (x 1) * ob 0 (x 0) * ∫ (y : Space) (z : Space), ob a y * ob b z * ↑(toD v) (update (update x 1 y) 0 z))
    simp only [← mul_neg, ← integral_neg, toD_eq, ← As_iff'.1 hv]; congr! 7; funext i; /-> i : Fin 3  ⊢ update (update x 0 x✝¹) 1 x✝ i = (update (update x 1 x✝¹) 0 x✝ ∘ ⇑P01) i -/ fin_cases i <;> rfl
  have P := (HI.sum _ fun a _ => HI.sum _ fun b _ => HI.sum _ fun c _ => HI.sum _ fun d _ => HI.sum _ fun e _ => HI.sum _ fun f _ => (II_hi (po 0 a (po 1 b (po 2 c (toD v)))) (po 0 d (po 1 e (po 2 f (toD v))))).mul (M3 s a b c d e f)).pos fun x =>
    mat3 F hs (fun a b c => (po 0 a (po 1 b (po 2 c (toD v)))).1 x) (by simp [hC, C0]) fun a ha b hb c => by simp [c12, c02, A a ha b hb]
  --> P : 0 ≤ ∑ i ∈ range MO, ∑ i_1 ∈ range MO, ∑ i_2 ∈ range MO, ∑ i_3 ∈ range MO, ∑ i_4 ∈ range MO, ∑ i_5 ∈ range MO, M3 s i i_1 i_2 i_3 i_4 i_5 * (II ((po 0 i) ((po 1 i_1) ((po 2 i_2) (toD v))))) ((po 0 i_3) ((po 1 i_4) ((po 2 i_5) (toD v))))
  simp +contextual only [M3, add_mul, ite_mul, zero_mul, sum_add_distrib, Finset.sum_ite_irrel, Finset.sum_const_zero, Finset.sum_ite_eq, if_true] at P
  have p0 (a b d e) (t : ℝ) (u : Dm) : ∑ c ∈ range MO, t*II (po 0 a (po 1 b (po 2 c u))) (po 0 d (po 1 e (po 2 c u))) = t*II (po 0 a (po 1 b u)) (po 0 d (po 1 e u)) := by simp only [c12, c02, ← mul_sum, pars F]
  have p1 (a d) (t : ℝ) (u u' : Dm) : ∑ b ∈ range MO, t*II (po 0 a (po 1 b u)) (po 0 d (po 1 b u')) = t*II (po 0 a u) (po 0 d u') := by simp only [c01, ← mul_sum, pars F]
  have p2 (t : ℝ) (u u' : Dm) : ∑ a ∈ range MO, t*II (po 0 a u) (po 0 a u') = t*II u u' := by simp only [← mul_sum, pars F]
  have p3 (t : ℝ) (u u' : Dm) : ∑ a ∈ range MO, t*II (po 1 a u) (po 1 a u') = t*II u u' := by simp only [← mul_sum, pars F]
  have L {f : ℕ → ℕ → ℝ} {g : ℕ → ℝ} (h : ∀ b, ∑ a ∈ range MO, f a b = g b) : ∑ a ∈ range MO, ∑ b ∈ range MO, f a b = ∑ b ∈ range MO, g b := by rw [sum_comm]; /-> ⊢ ∑ y ∈ range MO, ∑ x ∈ range MO, f x y = ∑ b ∈ range MO, g b -/ simp only [h]
  have K {f g : ℕ → ℝ} (h : ∀ a, f a = g a) : ∑ a ∈ range MO, f a = ∑ a ∈ range MO, g a := by simp only [h]
  set u := toD v
  have t1 := (K fun a => K fun b => L fun d => L fun e => p0 a b d e (Wx a b d e) u).trans_le (two3 F 0 1 2 (by decide) v)
  --> t1 : ∑ a ∈ range MO, ∑ a_1 ∈ range MO, ∑ a_2 ∈ range MO, ∑ b ∈ range MO, ∑ b_1 ∈ range MO, Wx a a_1 b b_1 * (II ((po 0 a) ((po 1 a_1) ((po 2 a_2) u)))) ((po 0 b) ((po 1 b_1) ((po 2 a_2) u))) ≤ (1 - dl 2 - dW) * ((VE 0 1) v) v
  have t2 := (K fun a => L fun c => L fun d => L fun f => p1 a d (Wx a c d f) (po 2 c u) (po 2 f u)).trans_le (two3 F 0 2 1 (by decide) v)
  --> t2 : ∑ a ∈ range MO, ∑ a_1 ∈ range MO, ∑ b ∈ range MO, ∑ b_1 ∈ range MO, ∑ b_2 ∈ range MO, Wx a b b_1 b_2 * (II ((po 0 a) ((po 1 a_1) ((po 2 b) u)))) ((po 0 b_1) ((po 1 a_1) ((po 2 b_2) u))) ≤ (1 - dl 2 - dW) * ((VE 0 2) v) v
  have t3 := (L fun b => L fun c => L fun e => L fun f => p2 (Wx b c e f) (po 1 b (po 2 c u)) (po 1 e (po 2 f u))).trans_le (two3 F 1 2 0 (by decide) v)
  --> t3 : ∑ a ∈ range MO, ∑ b ∈ range MO, ∑ b_1 ∈ range MO, ∑ b_2 ∈ range MO, ∑ b_3 ∈ range MO, Wx b b_1 b_2 b_3 * (II ((po 0 a) ((po 1 b) ((po 2 b_1) u)))) ((po 0 a) ((po 1 b_2) ((po 2 b_3) u))) ≤ (1 - dl 2 - dW) * ((VE 1 2) v) v
  have t4 := (K fun a => (K fun b => L fun d => p0 a b d b (Nx s a d) u).trans (L fun d => p1 a d (Nx s a d) u u)).trans_le (one3 F hs 0 v)
  --> t4 : ∑ a ∈ range MO, ∑ a_1 ∈ range MO, ∑ a_2 ∈ range MO, ∑ b ∈ range MO, Nx s a b * (II ((po 0 a) ((po 1 a_1) ((po 2 a_2) u)))) ((po 0 b) ((po 1 a_1) ((po 2 a_2) u))) ≤ ((q0 s 0) v) v
  have t5 := ((K fun a => K fun b => L fun e => p0 a b a e (Nx s b e) u).trans (L fun b => L fun e => p2 (Nx s b e) (po 1 b u) (po 1 e u))).trans_le (one3 F hs 1 v)
  --> t5 : ∑ a ∈ range MO, ∑ a_1 ∈ range MO, ∑ a_2 ∈ range MO, ∑ b ∈ range MO, Nx s a_1 b * (II ((po 0 a) ((po 1 a_1) ((po 2 a_2) u)))) ((po 0 a) ((po 1 b) ((po 2 a_2) u))) ≤ ((q0 s 1) v) v
  have t6 := ((K fun a => L fun c => L fun f => p1 a a (Nx s c f) (po 2 c u) (po 2 f u)).trans (L fun c => L fun f => p2 (Nx s c f) (po 2 c u) (po 2 f u))).trans_le (one3 F hs 2 v)
  --> t6 : ∑ a ∈ range MO, ∑ a_1 ∈ range MO, ∑ b ∈ range MO, ∑ b_1 ∈ range MO, Nx s b b_1 * (II ((po 0 a) ((po 1 a_1) ((po 2 b) u)))) ((po 0 a) ((po 1 a_1) ((po 2 b_1) u))) ≤ ((q0 s 2) v) v
  simp only [p0, p1, p2, show II u u = ip v v from (ip_hi v v).2] at P
  --> P : 0 ≤ … + (… + al s * (ip v) v) + … + … + …
  linarith
end
section
open Numerics
lemma bd_of {l R a : ℝ} (ha : 0 ≤ a) (h : ∀ b, 2*b*l ≤ R+b^2*a^2) : |l| ≤ a*√R := by
  have r : 0 ≤ R := by simpa using h 0
  have := discrim_le_zero (a := a^2) (b := -2*l) (c := R) fun b => by linarith [h b]
  --> this : discrim (a ^ 2) (-2 * l) R ≤ 0
  exact abs_le_of_sq_le_sq (by rw [mul_pow, sq_sqrt r]; unfold discrim at this; linarith) (by positivity)
lemma of_bd {l R a : ℝ} (r : 0 ≤ R) (h : |l| ≤ a*√R) (b) : 2*b*l ≤ R+b^2*a^2 := by
  have := (le_abs_self (b*l)).trans ((abs_mul _ _).trans_le (mul_le_mul_of_nonneg_left h (abs_nonneg b)))
  --> this : b * l ≤ |b| * (a * √R)
  linear_combination 2*this+sq_nonneg (√R-|b| *a)+sq_sqrt r+a^2*sq_abs b
def Vee : BF 3 := VE 0 1+VE 0 2+VE 1 2
lemma Vee_eq (f g) : Vee f g = VE 0 1 f g+VE 0 2 f g+VE 1 2 f g := rfl
lemma Vt0 (f g : S n) : Vt n 0 f g = ∑ k, VN RA k f g := Vt_eq _ _ _
lemma Vt1 (f g : S n) : Vt n 1 f g = ∑ k, VN RB k f g := Vt_eq _ _ _
lemma VV3 : VV 2 (0:Fin 3) = VE 1 2 ∧ VV 2 (1:Fin 3) = VE 0 2 ∧ VV 2 (2:Fin 3) = VE 0 1 := ⟨rfl, VE_comm 2 0, rfl⟩
lemma Vt3 (f g) : Vt 3 2 f g = Vee f g := by simp only [Vt_eq, Fin.sum_univ_three, VV3, Vee_eq]; /-> ⊢ ((VE 1 2) f) g + ((VE 0 2) f) g + ((VE 0 1) f) g = ((VE 0 1) f) g + ((VE 0 2) f) g + ((VE 1 2) f) g -/ ring
lemma Vt2 (f g) : Vt 2 2 f g = 2*VE 0 1 f g := by rw [Vt_eq, Fin.sum_univ_two, show VV 2 (0:Fin 2) = _ from VE_comm 1 0, two_mul]; /-> ⊢ ((VE 0 1) f) g + ((VV 2 1) f) g = ((VE 0 1) f) g + ((VE 0 1) f) g -/ rfl
def r1 (a b c : ℝ) (i : Fin n) : BF n := a•ki i+b•VN RA i+c•VN RB i
lemma r1_eq (a b c) (i : Fin n) (f g) : r1 a b c i f g = a*ki i f g+b*VN RA i f g+c*VN RB i f g := rfl
lemma l_r1 (e : Sp m k n) (a b c i) : Lift e (r1 a b c i) (r1 a b c (e (.inl i))) := (((l_ki e i).mul a).add ((l_VN e _ i).mul b)).add ((l_VN e _ i).mul c)
macro "fsimp" : tactic => `(tactic| simp [hh_eq, AA_eq, Rm_eq, r1_eq, q0_eq, HH_eq, nc, sum_range_succ, Vt0, Vt1, Vt2, Vt3, Vee_eq, dz, Zc, Z1, kin_eq, ac_eq, Fin.sum_univ_three, show |(0.5:ℝ)| = 0.5 by norm_num])
def hP (i j : Fin n) : BF n := r1 1 (-4) (-2) i+r1 1 (-4) (-2) j+VE i j-En 2•ip
def hU (i : Fin n) : BF n := r1 1 (-4) (-2) i-En 1•ip
def aP (i j : Fin n) : BF n := (1.25:ℝ)•(ai i+ai j-an 2•ip)
def aU (i : Fin n) : BF n := (1.25:ℝ)•(ai i-an 1•ip)
def rU (i : Fin n) : BF n := r1 kap (4*dl 0) (2*dl 1) i+(2*kap)•ip
def rP (i j : Fin n) : BF n := rU i+r1 kap (4*dl 0) (2*dl 1) j+dl 2•VE i j
lemma Lift.cgr {e : Sp m k n} {B B' C} (h : Lift e B C) (k : ∀ f g, B f g = B' f g) : Lift e B' C := LinearMap.ext₂ k ▸ h
lemma l2 : Lift s1 (hh 2) (hP 0 2) ∧ Lift s1 (AA 2) (aP 0 2) ∧ Lift s1 (Rm 2) (rP 0 2) := by
  have v := l_VE s1 (i := 0) (j := 1) (by decide)
  --> v : Lift s1 (VE 0 1) (VE (s1 (Sum.inl 0)) (s1 (Sum.inl 1)))
  refine ⟨Lift.cgr (B := hP 0 1) ((((l_r1 s1 _ _ _ 0).add (l_r1 s1 _ _ _ 1)).add v).sub ((l_ip s1).mul _)) ?_, Lift.cgr (B := aP 0 1) ((((l_ai s1 0).add (l_ai s1 1)).sub ((l_ip s1).mul _)).mul _) ?_, Lift.cgr (B := rP 0 1) ((((l_r1 s1 _ _ _ 0).add ((l_ip s1).mul _)).add (l_r1 s1 _ _ _ 1)).add (v.mul _)) ?_⟩ <;> intro f g <;> simp only [hP, aP, rP, rU] <;> fsimp <;> ring
lemma l1 : Lift (sw s1) (hh 1) (hU 1) ∧ Lift (sw s1) (AA 1) (aU 1) ∧ Lift (sw s1) (Rm 1) (rU 1) := by
  refine ⟨Lift.cgr (B := hU 0) ((l_r1 (sw s1) _ _ _ 0).sub ((l_ip _).mul _)) ?_, Lift.cgr (B := aU 0) (((l_ai (sw s1) 0).sub ((l_ip _).mul _)).mul _) ?_, Lift.cgr (B := rU 0) ((l_r1 (sw s1) _ _ _ 0).add ((l_ip _).mul _)) ?_⟩ <;> intro f g <;> simp only [hU, aU, rU] <;> fsimp <;> ring
def WF : BF 3 := VE 0 1+VE 1 2
lemma hh3 (f g) : hh 3 f g = hP 0 2 f g+hU 1 f g+WF f g := by unfold hP hU WF; fsimp; simp [En]; ring
lemma AA3 (f g) : AA 3 f g = aP 0 2 f g+aU 1 f g := by unfold aP aU; fsimp; simp [an]; /-> ⊢ 1.25 * (((ai 0) f) g + ((ai 1) f) g + ((ai 2) f) g - (an0 1 + an0 2) * (ip f) g) = 1.25 * (((ai 0) f) g + ((ai 2) f) g - an0 2 * (ip f) g) + 1.25 * (((ai 1) f) g - an0 1 * (ip f) g) -/ ring
lemma hhH (f g) : hh 3 f g = HH f g-En 3*ip f g := by fsimp; ring
def An (f : S 3) := f-act P01 f
lemma P01_sq : P01*P01 = 1 := by decide
lemma An_mem (f) : An f ∈ As := by simp [As_iff, An, act_mul, P01_sq]
lemma An_form {B : BF 3} (h : ∀ P f g, B (act P f) (act P g) = B f g) {v} (hv : v ∈ As) (f) : B v (An f) = 2*B v f := by
  have := h P01 v f; simp [As_iff.1 hv] at this; simp [An]; /-> this : -(B v) ((act P01) f) = (B v) f  ⊢ (B v) f - (B v) ((act P01) f) = 2 * (B v) f -/ linarith
lemma An_le {B : BF 3} (h : ∀ P f g, B (act P f) (act P g) = B f g) (p : ∀ f, 0 ≤ B f f) (f) : B (An f) (An f) ≤ 4*B f f := by
  have := p (f+act P01 f); simp [An, h] at this ⊢; /-> this : 0 ≤ (B f) f + (B f) ((act P01) f) + ((B ((act P01) f)) f + (B f) f)  ⊢ (B f) f ≤ 4 * (B f) f + ((B ((act P01) f)) f - (B f) f) + (B f) ((act P01) f) -/ linarith
lemma Yk3 (f k) : Yk gd3 f k = f k+act P02 (f (P02⁻¹ k))-act P01 (f (P01⁻¹ k))-act (P01*P02) (f ((P01*P02)⁻¹ k)) := by
  simp only [Yk, gd3]; push_cast; simp [sub_smul, add_smul, sum_add_distrib]; /-> ⊢ f ((Equiv.symm 1) k) + (act P02) (f ((Equiv.symm P02) k)) - (act P01) (f ((Equiv.symm P01) k)) - (act (P01 * P02)) (f ((Equiv.symm (P01 * P02)) k)) = f k + (act P02) (f ((Equiv.symm P02) k)) - (act P01) (f ((Equiv.symm P01) k)) - (act (P01 * P02)) (f ((Equiv.symm P02) ((Equiv.symm P01) k))) -/ rfl
lemma Y3 (f) : Y gd3 f = An (f+act P02 f) := by rw [← Yk_const gd3 f 0, Yk3]; simp [An, act_mul]; /-> ⊢ f + (act P02) f - (act P01) f - (act (P01 * P02)) f = f + (act P02) f - ((act P01) f + (act (P01 * P02)) f) -/ abel
lemma YC_mem (c) : YC gd3 c ∈ As := by rw [YC, Y3]; /-> ⊢ An (LC 3 c + (act P02) (LC 3 c)) ∈ As -/ exact An_mem _
def Sy (c : ℕ → ℝ) := LC 3 c+act P02 (LC 3 c)
lemma Sy_add (c d : ℕ → ℝ) : Sy (fun i => c i+d i) = Sy c+Sy d := by simp [Sy, LC_add]; /-> ⊢ LC 3 c + LC 3 d + ((act P02) (LC 3 c) + (act P02) (LC 3 d)) = LC 3 c + (act P02) (LC 3 c) + (LC 3 d + (act P02) (LC 3 d)) -/ abel
lemma Sy_mul (a) (c : ℕ → ℝ) : Sy (fun i => a*c i) = a•Sy c := by simp only [Sy, LC, mul_smul, ← Finset.smul_sum, map_smul, smul_add]
lemma msk0 (g : GD n) (s c k) (h : n ≠ 3 ∨ c ≠ 2) : msk g s c k = 0 := by rcases h with h|h <;> simp [msk, h, LC, Yk]
lemma msk3 {v} (hv : v ∈ As) (s) : ∑ c ∈ range (nc 3), Zc 3 c*∑ k, VV c k v (msk gd3 s c k) = 2*WF v (Sy (cf 3 4)+sn s•Sy (cf 3 5)) := by
  have a (k f) : VV 2 k v (act P01 f) = -VV 2 (P01 k) v f := by
    rw [← VV_act gd3 (by decide) P01 k, act_mul, P01_sq, As_iff.1 hv]; /-> ⊢ ((VV 2 (P01 k)) (-v)) ((act 1) f) = -((VV 2 (P01 k)) v) f -/ simp
  have z : LC 3 (fun _ => 0) = 0 := by simp [LC]
  --> z : (LC 3 fun x => 0) = 0
  rw [← Sy_mul, ← Sy_add]
  --> ⊢ … = 2 * (WF v) (Sy fun i => cf 3 4 i + sn s * cf 3 5 i)
  simp [nc, sum_range_succ, msk0, Zc]
  --> ⊢ ∑ k, ((VV 2 k) v) (msk gd3 s 2 k) = 2 * (WF v) (Sy fun i => cf 3 4 i + sn s * cf 3 5 i)
  simp only [msk, Yk3, ← act_mul, map_sub, map_add, a, Fin.sum_univ_three]
  simp [P01, P02, Equiv.swap_apply_def, z, VV3, WF, Sy]; ring
def Tn (a b : ℕ) := tn s1 (Ff gd2 a) (Ff gd1 b)
def Df (x y z w : ℝ) := cb 16 (fun a => Tn (a/4) (a%4)) (fun a => Cc x y z w (a/4) (a%4))-Sy (be x y z w)
lemma Df_eq (x y z w) : Df x y z w = x•(Tn 0 0-Sy (cf 3 4))+y•(Tn 0 1+Tn 1 0-Sy (cf 3 5))-z•(Tn 0 2+Tn 2 0+Sy (cf 3 2))-w•(Tn 0 3+Tn 3 0+Tn 1 2+Tn 2 1+Sy (cf 3 3)) := by
  unfold Df be; simp only [Sy_add, Sy_mul]; simp [cb, sum_range_succ, Cc]; /-> ⊢ x • Tn 0 0 + y • Tn 0 1 + -(z • Tn 0 2) + -(w • Tn 0 3) + y • Tn 1 0 + -(w • Tn 1 2) + -(z • Tn 2 0) + -(w • Tn 2 1) + -(w • Tn 3 0) - (x • Sy (cf 3 4) + y • Sy (cf 3 5) + z • Sy (cf 3 2) + w • Sy (cf 3 3)) = … - (z • Tn 0 2 + z • Tn 2 0 + z • Sy (cf 3 2)) - (w • Tn 0 3 + w • Tn 3 0 + w • Tn 1 2 + w • Tn 2 1 + w • Sy (cf 3 3)) -/ module
def BQ (q : ℕ) : BF n := if q = 0 then ip else kin
lemma BQ_symm (q) (f g : S n) : BQ q f g = BQ q g f := by unfold BQ; split_ifs; /-> h✝ : q = 0  ⊢ (ip f) g = (ip g) f -/ exacts [ip_symm _ _, kin_symm _ _]
def Yg (g : GD n) (i : ℕ) := Y g (Gi n i 0)
lemma Ff_cb (g : GD n) (q) : Ff g q = cb (NN n) (Yg g) (cf n q) := by simp [Ff, YC, LC, cb, Yg]
lemma ki_symm (i : Fin n) (f g) : ki i f g = ki i g f := by simp only [ki_eq, ip_symm (D _ f)]
def Rt : BF 3 := Rm 3+dW•Vee+cS•ip
lemma Rt_eq (f g) : Rt f g = Rm 3 f g+dW*Vee f g+cS*ip f g := rfl
def DD (q : ℕ) := An (Df (1-q) q 0 0)
def ps (q : ℕ) := YC gd3 (cz 3 q)+DD q
lemma ps_mem (q) : ps q ∈ As := add_mem (YC_mem _) (An_mem _)
lemma sq2 (B : BF n) (h : ∀ f g, B f g = B g f) (f g) (t : ℝ) : B (f+t•g) (f+t•g) = B f f+2*t*B f g+t^2*B g g := by simp [h g f]; ring
lemma ip2 (f g : S n) (t : ℝ) : 0 ≤ ip f f+2*t*ip f g+t^2*ip g g := sq2 ip ip_symm f g t ▸ ip_pos _
def ell (s : ℝ) (v : S 3) := hh 3 v (ps 0)+s*(hh 3 v (ps 1)+AA 3 v (ps 0))
variable (F : Facts)
include F
lemma Ps_eq (g : GD (m+1)) (q) {i j} (hi : i < NT (m+1)) (hj : j < NT (m+1)) : BQ q (Yg g i) (Yg g j) = Ps m q i j := by
  have this (i j) (hi : i < NT (m+1)) (h : j ≤ i) : BQ q (Yg g i) (Yg g j) = Pr m q i j := by
    rw [Yg, Yg, Y_form F g _ (by unfold BQ; split_ifs; exacts [ip_act, kin_act]) i (by omega), Pr, if_pos ⟨h,hi⟩]
    --> ⊢ ∑ p ∈ range (npm (m + 1)), Dw (m + 1) p * ((BQ q) (Gi (m + 1) i 0)) (Gi (m + 1) j p) = ∑ p ∈ range (npm (m + 1)), Dw (m + 1) p * Numerics.ST (m + 1) i p j q
    refine sum_congr rfl fun p hp => ?_
    --> p : ℕ;  hp : p ∈ range (npm (m + 1))
    --> ⊢ Dw (m + 1) p * ((BQ q) (Gi (m + 1) i 0)) (Gi (m + 1) j p) = Dw (m + 1) p * Numerics.ST (m + 1) i p j q
    rw [ST_eq, BQ]; /-> ⊢ Dw (m + 1) p * ((if q = 0 then ip else kin) (Gi (m + 1) i 0)) (Gi (m + 1) j p) = Dw (m + 1) p * if q = 0 then eh (m + 1) i p j 0 else eh (m + 1) i p j 0 * eb (m + 1) i p j 0 -/ split_ifs <;> simp only [prim0 F g hi (mr hp) (h.trans_lt hi)]
  unfold Ps; split_ifs with h; exact this i j hi h; /-> h : ¬j ≤ i  ⊢ ((BQ q) (Yg g i)) (Yg g j) = Pr m q j i -/ rw [BQ_symm, this j i hj (by omega)]
lemma Vc_eq (g : GD (m+1)) (q a) {i} (hi : i < NT (m+1)) : BQ q (Yg g i) (Ff g a) = Vc m q i a := by
  rw [Ff_cb, cb_r]; /-> ⊢ ∑ i_1 ∈ range (NN (m + 1)), cf (m + 1) a i_1 * ((BQ q) (Yg g i)) (Yg g i_1) = Vc m q i a -/ exact sum_congr rfl fun j h => by rw [Ps_eq F g q hi (NN_NT (mr h))]
lemma Gr_eq (g : GD (m+1)) (q a b) : BQ q (Ff g a) (Ff g b) = Gr m q a b := by
  rw [Ff_cb g a, cb_l]; /-> ⊢ ∑ i ∈ range (NN (m + 1)), cf (m + 1) a i * ((BQ q) (Yg g i)) (Ff g b) = Gr m q a b -/ exact sum_congr rfl fun j h => by rw [Vc_eq F g q b (NN_NT (mr h))]
lemma dis_eq (B : BF 3) (sy : ∀ f g, B f g = B g f) (q r) (h : ∀ f g f' g', B (tn s1 f g) (tn s1 f' g') = BQ q f f'*BQ r g g') (x y z w) : B (Df x y z w) (Df x y z w) = dis q r x y z w := by
  have a {i} (h : i < N1) : NN 2+i < NT 2 := by simpa [NT]
  have b {i} (h : i < N1) : NN 1+i < NT 1 := by simpa [NT]
  obtain ⟨l,z0⟩ := fa4 F
  --> l : N1 ≤ NN 3;  z0 : ∀ q < 4, ∀ i < NN 3 - N1, cf 3 (q + 2) (N1 + i) = 0
  have e : Sy (be x y z w) = cb N1 (fun i => tn s1 (Yg gd2 (NN 2+i)) (Yg gd1 (NN 1+i))) (be x y z w) := by
    simp only [Sy, LC, map_sum, map_smul, ← sum_add_distrib, ← smul_add]
    --> ⊢ ∑ x_1 ∈ range (NN 3), be x y z w x_1 • (Gi 3 x_1 0 + (act P02) (Gi 3 x_1 0)) = …
    rw [← Nat.add_sub_cancel' l, Finset.sum_range_add, Finset.sum_eq_zero (s := range (_-_)) fun i h => by simp [be, z0 0 (by norm_num) i (mr h), z0 1 (by norm_num) i (mr h), z0 2 (by norm_num) i (mr h), z0 3 (by norm_num) i (mr h)], add_zero]
    --> ⊢ ∑ x_1 ∈ range N1, … = …
    refine sum_congr rfl fun i hi => congrArg _ ?_
    --> i : ℕ;  hi : i ∈ range N1
    --> ⊢ Gi 3 i 0 + (act P02) (Gi 3 i 0) = (fun i => ((tn s1) (Yg gd2 (NN 2 + i))) (Yg gd1 (NN 1 + i))) i
    have hi := mr hi
    --> hi : i < N1
    obtain ⟨c1,c2,c⟩ := fa5 F i hi
    --> c1 : sg 3 i 1 1 = sg 1 (NN 1 + i) 0 0;  c2 : ce 3 i 1 = ce 1 (NN 1 + i) 0
    --> c : ∀ k < 2, ce 3 i (2 * k) = ce 2 (NN 2 + i) k ∧ sg 3 i 1 (2 * k) = 0 ∧ sg 3 i (2 * k) 1 = 0 ∧ ∀ l < 2, sg 3 i (2 * k) (2 * l) = sg 2 (NN 2 + i) k l
    have sl (k : Fin 2) : (s1 (.inl k)).val = 2*k := by revert k; /-> ⊢ ∀ (k : Fin 2), ↑(s1 (Sum.inl k)) = 2 * ↑k -/ decide
    have sr (k : Fin 1) : (s1 (.inr k)).val = 1 := by revert k; /-> ⊢ ∀ (k : Fin 1), ↑(s1 (Sum.inr k)) = 1 -/ decide
    have : Gi 3 i 0 = tn s1 (Gi 2 (NN 2+i) 0) (Gi 1 (NN 1+i) 0) := by
      rw [Gi, ← tn_G s1 (Sg_pd0 F gd2 (a hi)) (Sg_pd0 F gd1 (b hi)) (Sg_pd0 F gd3 (NN_NT (by omega)))]
      --> ⊢ ((tn s1) (G (Sg 2 (NN 2 + i) 0) (lf s1 (Cn 3 i 0)))) (G (Sg 1 (NN 1 + i) 0) (rt s1 (Cn 3 i 0))) = …
      · refine congrArg₂ (fun a b => tn s1 (G _ a) (G _ b)) ?_ ?_ <;> funext k <;> simp only [lf, rt, Cn, pm0] <;> simp [sl, sr, c2, (c _ (Fin.is_lt _)).1]
      --> ⊢ submatrix (Sg 3 i 0) ⇑s1 ⇑s1 = fromBlocks (Sg 2 (NN 2 + i) 0) 0 0 (Sg 1 (NN 1 + i) 0)
      · ext (k|k) (l|l) <;> simp only [Sg, pm0] <;> simp [sl, sr, c1]
        --> k l : Fin 2  ⊢ sg 3 i (2 * ↑k) (2 * ↑l) = sg 2 (NN 2 + i) ↑k ↑l
        exacts [(c k k.2).2.2.2 l l.2, (c k k.2).2.2.1, (c l l.2).2.1]
    simp only [this, Yg, Y_eq, show (univ : Finset (Pe 1)) = {1} by decide, show (univ : Finset (Pe 2)) = {1, Equiv.swap 0 1} by decide]
    --> ⊢ ((tn s1) (Gi 2 (NN 2 + i) 0)) (Gi 1 (NN 1 + i) 0) + (act P02) (((tn s1) (Gi 2 (NN 2 + i) 0)) (Gi 1 (NN 1 + i) 0)) = ((tn s1) (∑ x ∈ {1, Equiv.swap 0 1}, ↑(gd2.y x) • (act x) (Gi 2 (NN 2 + i) 0))) (∑ x ∈ {1}, ↑(gd1.y x) • (act x) (Gi 1 (NN 1 + i) 0))
    rw [Finset.sum_pair (by decide)]; simp [gd1, gd2]
    --> ⊢ … = ((tn s1) ((act (Equiv.swap 0 1)) (Gi 2 (NN 2 + i) 0))) (Gi 1 (NN 1 + i) 0)
    ext x; simp only [act_eq, tn_eq]; /-> x : X 3  ⊢ (Gi 2 (NN 2 + i) 0) (lf s1 (x ∘ ⇑P02)) * (Gi 1 (NN 1 + i) 0) (rt s1 (x ∘ ⇑P02)) = (Gi 2 (NN 2 + i) 0) (lf s1 x ∘ ⇑(Equiv.swap 0 1)) * (Gi 1 (NN 1 + i) 0) (rt s1 x) -/ congr 2 <;> funext k <;> fin_cases k <;> rfl
  rw [Df, e, show ∀ f g, B (f-g) (f-g) = B f f-2*B g f+B g g by intro f g; simp [sy f g]; /-> f g : S 3  ⊢ (B f) f - (B g) f - ((B g) f - (B g) g) = (B f) f - 2 * (B g) f + (B g) g -/ ring]
  refine congrArg₂ _ (congrArg₂ _ (cb3 B (fun i _ j _ => ?_) _ _).symm (congrArg _ ?_)) (cb3 B (fun i hi j hj => ?_) _ _).symm
  --> i : ℕ;  x✝¹ : i < 16;  j : ℕ;  x✝ : j < 16
  --> ⊢ (B (Tn (i / 4) (i % 4))) (Tn (j / 4) (j % 4)) = Gr 1 q (i / 4) (j / 4) * Gr 0 r (i % 4) (j % 4)
  · rw [Tn, Tn, h, Gr_eq F gd2, Gr_eq F gd1]
  --> ⊢ (B (cb N1 (fun i => ((tn s1) (Yg gd2 (NN 2 + i))) (Yg gd1 (NN 1 + i))) (be x y z w))) (cb 16 (fun a => Tn (a / 4) (a % 4)) fun a => Cc x y z w (a / 4) (a % 4)) = ∑ i ∈ range N1, ∑ b ∈ range 16, (fun i => be x y z w i) i * Cc x y z w (b / 4) (b % 4) * (Vc 1 q (NN 2 + i) (b / 4) * Vc 0 r (NN 1 + i) (b % 4))
  · rw [cb_l]; refine sum_congr rfl fun i hi => ?_
    --> i : ℕ;  hi : i ∈ range N1
    --> ⊢ be x y z w i * (B (((tn s1) (Yg gd2 (NN 2 + i))) (Yg gd1 (NN 1 + i)))) … = …
    simp only [cb_r, mul_sum, Tn, h, Vc_eq F gd2 _ _ (a (mr hi)), Vc_eq F gd1 _ _ (b (mr hi)), mul_assoc]
  --> i : ℕ;  hi : i < N1;  j : ℕ;  hj : j < N1
  --> ⊢ (B (((tn s1) (Yg gd2 (NN 2 + i))) (Yg gd1 (NN 1 + i)))) (((tn s1) (Yg gd2 (NN 2 + j))) (Yg gd1 (NN 1 + j))) = Ps 1 q (NN 2 + i) (NN 2 + j) * Ps 0 r (NN 1 + i) (NN 1 + j)
  · rw [h, Ps_eq F gd2 _ (a hi) (a hj), Ps_eq F gd1 _ (b hi) (b hj)]
lemma dis0 (x y z w) : ip (Df x y z w) (Df x y z w) = dis 0 0 x y z w := dis_eq F ip ip_symm 0 0 (l_ip s1).tn _ _ _ _
lemma dis1 (x y z w) : ki 1 (Df x y z w) (Df x y z w) = dis 0 1 x y z w := dis_eq F _ (ki_symm 1) 0 1 (fun f g f' g' => by
  --> ⊢ ((ki 1) (((tn s1) f) g)) (((tn s1) f') g') = ((BQ 0) f) f' * ((BQ 1) g) g'
  rw [← tn_sw, ← tn_sw s1, mul_comm]; exact ((l_ki (sw s1) 0).tn _ _ _ _).trans (by simp [BQ, kin1])) _ _ _ _
lemma disT (x y z w) : kin (Df x y z w) (Df x y z w) = dis 1 0 x y z w+dis 0 1 x y z w := by
  rw [← dis1 F, ← dis_eq F (ki 0+ki 2) (fun f g => by simp [ki_symm _ f]) 1 0 fun f g f' g' => (((l_ki s1 0).add (l_ki s1 1)).tn _ _ _ _).trans (by simp [BQ, kin_eq])]
  --> ⊢ (kin (Df x y z w)) (Df x y z w) = ((ki 0 + ki 2) (Df x y z w)) (Df x y z w) + ((ki 1) (Df x y z w)) (Df x y z w)
  fsimp; /-> ⊢ ((ki 0) (Df x y z w)) (Df x y z w) + ((ki 1) (Df x y z w)) (Df x y z w) + ((ki 2) (Df x y z w)) (Df x y z w) = ((ki 0) (Df x y z w)) (Df x y z w) + ((ki 2) (Df x y z w)) (Df x y z w) + ((ki 1) (Df x y z w)) (Df x y z w) -/ ring
lemma Rsub (v) : rP 0 2 v v ≤ Rm 3 v v ∧ rU 1 v v ≤ Rm 3 v v := by
  obtain ⟨k,d,-⟩ := fa2 F
  --> k : 0 < kap;  d : ∀ c < 3, 0 < dl c
  have r (i : Fin 3) := add_nonneg (add_nonneg (mul_nonneg k.le (ki_pos i v)) (mul_nonneg (mul_pos four_pos (d 0 (by norm_num))).le (VN_pos RA i v))) (mul_nonneg (mul_pos two_pos (d 1 (by norm_num))).le (VN_pos RB i v))
  --> r : ∀ (i : Fin 3), 0 ≤ kap * ((ki i) v) v + 4 * dl 0 * ((VN RA i) v) v + 2 * dl 1 * ((VN RB i) v) v
  have e (i j : Fin 3) (h : i ≠ j) := mul_nonneg (d 2 (by norm_num)).le (VE_pos h v)
  --> e : ∀ (i j : Fin 3), i ≠ j → 0 ≤ dl 2 * ((VE i j) v) v
  unfold rP rU; fsimp; constructor <;> linarith [r 0, r 1, r 2, e 0 1 (by decide), e 0 2 (by decide), e 1 2 (by decide)]
lemma low (e : Sp (m+1) (k+1) 3) (g : GD (m+1)) (g' : GD (k+1)) (hm : m < 2) (hk : k < 2) {h A R : BF 3} (L : Lift e (hh _) h ∧ Lift e (AA _) A ∧ Lift e (Rm _) R) {v} (hR : R v v ≤ Rm 3 v v) (s) (hs : s < 2) (q) (hq : q < 2) :
    |rho h A (fun a => tn e (Ff g a) (Ff g' q)) (sn s) v| ≤ am (m+1) s*tau (k+1) q*√(Rm 3 v v) := by
  obtain ⟨t0,t⟩ := fa6 F k hk q hq
  --> t0 : 0 < tau (k + 1) q;  t : Gr k 0 q q ≤ tau (k + 1) q ^ 2
  rw [← Gr_eq F g'] at t; change ip _ _ ≤ _ at t
  --> t : (ip (Ff g' q)) (Ff g' q) ≤ tau (k + 1) q ^ 2
  generalize Ff g' q = u at *
  --> u : S (k + 1);  t : (ip u) u ≤ tau (k + 1) q ^ 2
  --> ⊢ |rho h A (fun a => ((tn e) (Ff g a)) u) (sn s) v| ≤ am (m + 1) s * tau (k + 1) q * √(((Rm 3) v) v)
  refine bd_of (mul_pos (fa3 F m (by omega) s hs).1 t0).le fun b => ?_
  --> b : ℝ  ⊢ 2 * b * … ≤ ((Rm 3) v) v + b ^ 2 * (am (m + 1) s * tau (k + 1) q) ^ 2
  refine le_trans (((((L.1 _ _).add ((L.2.1 _ _).mul _)).add (l_ip e _ _)).mul _).le ((L.2.2 v v).add ((ip_hi u u).mul ((b*am (m+1) s)^2))) fun z => ?_) (by linear_combination hR+(b*am (m+1) s)^2*t)
  --> z : X (k + 1)
  --> ⊢ 2 * b * (((hh (m + 1)) ((sl e z) v)) ((sl e z) ((fun a => ((tn e) (Ff g a)) u) 0 + sn s • (fun a => ((tn e) (Ff g a)) u) 1)) + sn s * ((AA (m + 1)) ((sl e z) v)) ((sl e z) ((fun a => ((tn e) (Ff g a)) u) 0)) + (ip ((sl e z) v)) ((sl e z) ((fun a => ((tn e) (Ff g a)) u) 2 + sn s • (fun a => ((tn e) (Ff g a)) u) 3))) ≤ ((Rm (m + 1)) ((sl e z) v)) ((sl e z) v) + (b * am (m + 1) s) ^ 2 * (u z * u z)
  have := engine F g hs (sl e z v) (b*u z)
  --> this : 2 * (b * u z) * (rho (hh (m + 1)) (AA (m + 1)) (Ff g) (sn s) ((sl e z) v) + ∑ c ∈ range (nc (m + 1)), Zc (m + 1) c * ∑ k_1, ((VV c k_1) ((sl e z) v)) (msk g s c k_1)) ≤ ((Rm (m + 1)) ((sl e z) v)) ((sl e z) v) + (b * u z) ^ 2 * am (m + 1) s ^ 2
  simp only [msk0 g _ _ _ (.inl (by omega)), map_zero, Finset.sum_const_zero, mul_zero, rho, map_add, map_smul, sl_tn, smul_eq_mul] at this ⊢
  --> this : 2 * (b * u z) * (((hh (m + 1)) ((sl e z) v)) (Ff g 0) + sn s * ((hh (m + 1)) ((sl e z) v)) (Ff g 1) + sn s * ((AA (m + 1)) ((sl e z) v)) (Ff g 0) + ((ip ((sl e z) v)) (Ff g 2) + sn s * (ip ((sl e z) v)) (Ff g 3)) + 0) ≤ …
  --> ⊢ 2 * b * (u z * ((hh (m + 1)) ((sl e z) v)) (Ff g 0) + sn s * (u z * ((hh (m + 1)) ((sl e z) v)) (Ff g 1)) + sn s * (u z * ((AA (m + 1)) ((sl e z) v)) (Ff g 0)) + (u z * (ip ((sl e z) v)) (Ff g 2) + sn s * (u z * (ip ((sl e z) v)) (Ff g 3)))) ≤ …
  linear_combination this
lemma resid (s) (hs : s < 2) {v} (hv : v ∈ As) (b) : 2*b*ell (sn s) v ≤ Rt v v+b^2*amp s^2 := by
  have L2 := low F s1 gd2 gd1 (by norm_num) (by norm_num) l2 (Rsub F v).1
  --> L2 : ∀ s < 2, ∀ q < 2, |rho (hP 0 2) (aP 0 2) (fun a => ((tn s1) (Ff gd2 a)) (Ff gd1 q)) (sn s) v| ≤ am (1 + 1) s * tau (0 + 1) q * √(((Rm 3) v) v)
  have L1 := low F (sw s1) gd1 gd2 (by norm_num) (by norm_num) l1 (Rsub F v).2
  --> L1 : ∀ s < 2, ∀ q < 2, |rho (hU 1) (aU 1) (fun a => ((tn (sw s1)) (Ff gd1 a)) (Ff gd2 q)) (sn s) v| ≤ am (0 + 1) s * tau (1 + 1) q * √(((Rm 3) v) v)
  have L3 := bd_of (fa3 F 2 (by norm_num) s hs).1.le (engine F gd3 hs v)
  --> L3 : |rho (hh 3) (AA 3) (Ff gd3) (sn s) v + ∑ c ∈ range (nc 3), Zc 3 c * ∑ k, ((VV c k) v) (msk gd3 s c k)| ≤ am (2 + 1) s * √(((Rm 3) v) v)
  rw [msk3 hv] at L3
  --> L3 : |rho (hh 3) (AA 3) (Ff gd3) (sn s) v + 2 * (WF v) (Sy (cf 3 4) + sn s • Sy (cf 3 5))| ≤ am (2 + 1) s * √(((Rm 3) v) v)
  have M : |ell (sn s) v-2*WF v (Df 1 (sn s) 0 0)-2*ip v (Df 0 0 1 (sn s))| ≤ amm s*√(Rm 3 v v) := by
    have y (q) : YC gd3 (cf 3 q) = An (Sy (cf 3 q)) := Y3 _
    have z (q) : YC gd3 (cz 3 q) = Ff gd3 q+An (Sy (cf 3 (q+4))) := by rw [← y]; /-> ⊢ YC gd3 (cz 3 q) = Ff gd3 q + YC gd3 (cf 3 (q + 4)) -/ exact YC_add gd3 _ _
    have a1 := L2 s hs 0 two_pos; have a2 := L2 0 two_pos 1 one_lt_two; have a3 := L2 1 one_lt_two 1 one_lt_two
    --> a1 : |rho (hP 0 2) (aP 0 2) (fun a => ((tn s1) (Ff gd2 a)) (Ff gd1 0)) (sn s) v| ≤ am (1 + 1) s * tau (0 + 1) 0 * √(((Rm 3) v) v)
    --> a2 : |rho (hP 0 2) (aP 0 2) (fun a => ((tn s1) (Ff gd2 a)) (Ff gd1 1)) (sn 0) v| ≤ am (1 + 1) 0 * tau (0 + 1) 1 * √(((Rm 3) v) v)
    --> a3 : |rho (hP 0 2) (aP 0 2) (fun a => ((tn s1) (Ff gd2 a)) (Ff gd1 1)) (sn 1) v| ≤ am (1 + 1) 1 * tau (0 + 1) 1 * √(((Rm 3) v) v)
    have b1 := L1 s hs 0 two_pos; have b2 := L1 0 two_pos 1 one_lt_two; have b3 := L1 1 one_lt_two 1 one_lt_two
    --> b1 : |rho (hU 1) (aU 1) (fun a => ((tn (sw s1)) (Ff gd1 a)) (Ff gd2 0)) (sn s) v| ≤ am (0 + 1) s * tau (1 + 1) 0 * √(((Rm 3) v) v)
    --> b2 : |rho (hU 1) (aU 1) (fun a => ((tn (sw s1)) (Ff gd1 a)) (Ff gd2 1)) (sn 0) v| ≤ am (0 + 1) 0 * tau (1 + 1) 1 * √(((Rm 3) v) v)
    --> b3 : |rho (hU 1) (aU 1) (fun a => ((tn (sw s1)) (Ff gd1 a)) (Ff gd2 1)) (sn 1) v| ≤ am (0 + 1) 1 * tau (1 + 1) 1 * √(((Rm 3) v) v)
    have tq (a b) : tn (m := 0+1) (k := 1+1) (sw s1) (Ff gd1 b) (Ff gd2 a) = Tn a b := tn_sw s1 _ _
    have tp (a b) : tn (m := 1+1) (k := 0+1) s1 (Ff gd2 a) (Ff gd1 b) = Tn a b := rfl
    simp only [rho, tq, tp, Ff.eq_1 gd3 2, Ff.eq_1 gd3 3, y, ell, ps, z, DD, map_add, map_smul, An_form (hh_act gd3) hv, An_form AA_act hv, An_form ip_act hv, smul_eq_mul] at a1 a2 a3 b1 b2 b3 L3 ⊢
    --> a1 : |((hP 0 2) v) (Tn 0 0) + sn s * ((hP 0 2) v) (Tn 1 0) + sn s * ((aP 0 2) v) (Tn 0 0) + ((ip v) (Tn 2 0) + sn s * (ip v) (Tn 3 0))| ≤ …
    --> a2 : |((hP 0 2) v) (Tn 0 1) + sn 0 * ((hP 0 2) v) (Tn 1 1) + sn 0 * ((aP 0 2) v) (Tn 0 1) + ((ip v) (Tn 2 1) + sn 0 * (ip v) (Tn 3 1))| ≤ …
    --> a3 : |((hP 0 2) v) (Tn 0 1) + sn 1 * ((hP 0 2) v) (Tn 1 1) + sn 1 * ((aP 0 2) v) (Tn 0 1) + ((ip v) (Tn 2 1) + sn 1 * (ip v) (Tn 3 1))| ≤ …
    --> b1 : |((hU 1) v) (Tn 0 0) + sn s * ((hU 1) v) (Tn 0 1) + sn s * ((aU 1) v) (Tn 0 0) + ((ip v) (Tn 0 2) + sn s * (ip v) (Tn 0 3))| ≤ …
    --> b2 : |((hU 1) v) (Tn 1 0) + sn 0 * ((hU 1) v) (Tn 1 1) + sn 0 * ((aU 1) v) (Tn 1 0) + ((ip v) (Tn 1 2) + sn 0 * (ip v) (Tn 1 3))| ≤ …
    --> b3 : |((hU 1) v) (Tn 1 0) + sn 1 * ((hU 1) v) (Tn 1 1) + sn 1 * ((aU 1) v) (Tn 1 0) + ((ip v) (Tn 1 2) + sn 1 * (ip v) (Tn 1 3))| ≤ …
    --> L3 : |((hh 3) v) (Ff gd3 0) + sn s * ((hh 3) v) (Ff gd3 1) + sn s * ((AA 3) v) (Ff gd3 0) + (2 * (ip v) (Sy (cf 3 2)) + sn s * (2 * (ip v) (Sy (cf 3 3)))) + 2 * ((WF v) (Sy (cf 3 4)) + sn s * (WF v) (Sy (cf 3 5)))| ≤ am (2 + 1) s * √(((Rm 3) v) v)
    --> ⊢ |((hh 3) v) (Ff gd3 0) + 2 * ((hh 3) v) (Sy (cf 3 (0 + 4))) + 2 * ((hh 3) v) (Df (1 - ↑0) (↑0) 0 0) + sn s * (((hh 3) v) (Ff gd3 1) + 2 * ((hh 3) v) (Sy (cf 3 (1 + 4))) + 2 * ((hh 3) v) (Df (1 - ↑1) (↑1) 0 0) + (((AA 3) v) (Ff gd3 0) + 2 * ((AA 3) v) (Sy (cf 3 (0 + 4))) + 2 * ((AA 3) v) (Df (1 - ↑0) (↑0) 0 0))) - 2 * (WF v) (Df 1 (sn s) 0 0) - 2 * (ip v) (Df 0 0 1 (sn s))| ≤ amm s * √(((Rm 3) v) v)
    simp only [Df_eq, map_add, map_sub, map_smul, smul_eq_mul, hh3, AA3, amm, Nat.reduceAdd, Nat.cast_zero, Nat.cast_one, abs_le] at a1 a2 a3 b1 b2 b3 L3 ⊢
    --> a1 : -(am 2 s * tau 1 0 * √(((Rm 3) v) v)) ≤ … ∧ ((hP 0 2) v) (Tn 0 0) + sn s * ((hP 0 2) v) (Tn 1 0) + sn s * ((aP 0 2) v) (Tn 0 0) + ((ip v) (Tn 2 0) + sn s * (ip v) (Tn 3 0)) ≤ am 2 s * tau 1 0 * √(((Rm 3) v) v)
    --> a2 : -(am 2 0 * tau 1 1 * √(((Rm 3) v) v)) ≤ … ∧ ((hP 0 2) v) (Tn 0 1) + sn 0 * ((hP 0 2) v) (Tn 1 1) + sn 0 * ((aP 0 2) v) (Tn 0 1) + ((ip v) (Tn 2 1) + sn 0 * (ip v) (Tn 3 1)) ≤ am 2 0 * tau 1 1 * √(((Rm 3) v) v)
    --> a3 : -(am 2 1 * tau 1 1 * √(((Rm 3) v) v)) ≤ … ∧ ((hP 0 2) v) (Tn 0 1) + sn 1 * ((hP 0 2) v) (Tn 1 1) + sn 1 * ((aP 0 2) v) (Tn 0 1) + ((ip v) (Tn 2 1) + sn 1 * (ip v) (Tn 3 1)) ≤ am 2 1 * tau 1 1 * √(((Rm 3) v) v)
    --> b1 : -(am 1 s * tau 2 0 * √(((Rm 3) v) v)) ≤ … ∧ ((hU 1) v) (Tn 0 0) + sn s * ((hU 1) v) (Tn 0 1) + sn s * ((aU 1) v) (Tn 0 0) + ((ip v) (Tn 0 2) + sn s * (ip v) (Tn 0 3)) ≤ am 1 s * tau 2 0 * √(((Rm 3) v) v)
    --> b2 : -(am 1 0 * tau 2 1 * √(((Rm 3) v) v)) ≤ … ∧ ((hU 1) v) (Tn 1 0) + sn 0 * ((hU 1) v) (Tn 1 1) + sn 0 * ((aU 1) v) (Tn 1 0) + ((ip v) (Tn 1 2) + sn 0 * (ip v) (Tn 1 3)) ≤ am 1 0 * tau 2 1 * √(((Rm 3) v) v)
    --> b3 : -(am 1 1 * tau 2 1 * √(((Rm 3) v) v)) ≤ … ∧ ((hU 1) v) (Tn 1 0) + sn 1 * ((hU 1) v) (Tn 1 1) + sn 1 * ((aU 1) v) (Tn 1 0) + ((ip v) (Tn 1 2) + sn 1 * (ip v) (Tn 1 3)) ≤ am 1 1 * tau 2 1 * √(((Rm 3) v) v)
    --> ⊢ (long)
    clear * - a1 a2 a3 b1 b2 b3 L3 hs
    obtain rfl|rfl : s = 0 ∨ s = 1 := by omega
    all_goals simp only [sn0, sn1] at a1 a2 a3 b1 b2 b3 L3 ⊢; constructor <;> linarith only [a1.1,a1.2,a2.1,a2.2,a3.1,a3.2,b1.1,b1.2,b2.1,b2.2,b3.1,b3.2,L3.1,L3.2]
  have M := of_bd (by simpa using engine F gd3 hs v 0) M b
  --> M : 2 * b * (… - 2 * (ip v) (Df 0 0 1 (sn s))) ≤ ((Rm 3) v) v + b ^ 2 * amm s ^ 2
  obtain ⟨w0,c0,-,hW,hS⟩ := fa7 F s hs
  --> w0 : 0 < dW;  c0 : 0 < cS
  --> hW : 8 / dW * (dis 0 1 1 (sn s) 0 0 / 14 + 7 * dis 0 0 1 (sn s) 0 0) ≤ aW s
  --> hS : amm s ^ 2 + aW s + 4 * dis 0 0 0 0 1 (sn s) / cS ≤ amp s ^ 2
  rw [← dis0 F] at hW hS; rw [← dis1 F] at hW
  --> hW : 8 / dW * (((ki 1) (Df 1 (sn s) 0 0)) (Df 1 (sn s) 0 0) / 14 + 7 * (ip (Df 1 (sn s) 0 0)) (Df 1 (sn s) 0 0)) ≤ aW s
  --> hS : amm s ^ 2 + aW s + 4 * (ip (Df 0 0 1 (sn s))) (Df 0 0 1 (sn s)) / cS ≤ amp s ^ 2
  generalize Df 1 (sn s) 0 0 = d at *
  --> d : S 3;  M✝ : |ell (sn s) v - 2 * (WF v) d - 2 * (ip v) (Df 0 0 1 (sn s))| ≤ amm s * √(((Rm 3) v) v)
  --> M : 2 * b * (ell (sn s) v - 2 * (WF v) d - 2 * (ip v) (Df 0 0 1 (sn s))) ≤ ((Rm 3) v) v + b ^ 2 * amm s ^ 2
  --> hW : 8 / dW * (((ki 1) d) d / 14 + 7 * (ip d) d) ≤ aW s
  generalize Df 0 0 1 (sn s) = t at *
  --> t : S 3;  hS : amm s ^ 2 + aW s + 4 * (ip t) t / cS ≤ amp s ^ 2
  --> M✝ : |ell (sn s) v - 2 * (WF v) d - 2 * (ip v) t| ≤ amm s * √(((Rm 3) v) v)
  --> M : 2 * b * (ell (sn s) v - 2 * (WF v) d - 2 * (ip v) t) ≤ ((Rm 3) v) v + b ^ 2 * amm s ^ 2
  have V (j : Fin 3) (h : 1 ≠ j) : 4*b*VE 1 j v d ≤ dW*VE 1 j v v+4*b^2/dW*(ki 1 d d/14+7*ip d d) := by
    have a := fit (ew_one h) 0 (2*b) w0 v d 0
    --> a : 2 * (2 * b) * (((Co (uw 1 - uw j) 0) v) d - (ip v) 0) ≤ dW * ((Co (uw 1 - uw j) 0) v) v + (2 * b) ^ 2 / dW * (((Co (uw 1 - uw j) 0) d) d - 2 * (ip d) 0 + ((Ra (uw 1 - uw j) 0) 0) 0)
    simp only [map_zero] at a; unfold VE
    --> a : 2 * (2 * b) * (((Co (uw 1 - uw j) 0) v) d - 0) ≤ dW * ((Co (uw 1 - uw j) 0) v) v + (2 * b) ^ 2 / dW * (((Co (uw 1 - uw j) 0) d) d - 2 * 0 + 0)
    --> ⊢ 4 * b * ((Co (uw 1 - uw j) 0) v) d ≤ dW * ((Co (uw 1 - uw j) 0) v) v + …
    linear_combination a+4*b^2/dW*Co_le (ew_one h) 0 14 (by norm_num) d
  have T : 4*b*ip v t ≤ cS*ip v v+4*b^2/cS*ip t t := by
    have := mul_nonneg c0.le (ip2 v t (-2*b/cS)); field_simp at this ⊢; /-> this : 0 * cS ≤ cS * (cS * (ip v) v + -(2 ^ 2 * b * (ip v) t)) + 2 ^ 2 * b ^ 2 * (ip t) t  ⊢ cS * b * (ip v) t * 4 ≤ cS ^ 2 * (ip v) v + b ^ 2 * (ip t) t * 4 -/ linarith
  simp only [Rt_eq, Vee_eq, WF, LinearMap.add_apply, VE_comm (0:Fin 3) 1] at M ⊢
  --> M : 2 * b * (ell (sn s) v - 2 * (((VE 1 0) v) d + ((VE 1 2) v) d) - 2 * (ip v) t) ≤ ((Rm 3) v) v + b ^ 2 * amm s ^ 2
  --> ⊢ 2 * b * ell (sn s) v ≤ ((Rm 3) v) v + dW * (((VE 1 0) v) v + ((VE 0 2) v) v + ((VE 1 2) v) v) + cS * (ip v) v + b ^ 2 * amp s ^ 2
  linear_combination M+V 0 (by decide)+V 2 (by decide)+T+b^2*hW+b^2*hS+dW*VE_pos (i := 0) (j := 2) (by decide) v
lemma DD_bd (q) : kin (DD q) (DD q) ≤ dT q ∧ ip (DD q) (DD q) ≤ dS q := by
  rw [dT, dS, ← disT F, ← dis0 F]; /-> ⊢ (kin (DD q)) (DD q) ≤ 4 * (kin (Df (1 - ↑q) (↑q) 0 0)) (Df (1 - ↑q) (↑q) 0 0) ∧ (ip (DD q)) (DD q) ≤ 4 * (ip (Df (1 - ↑q) (↑q) 0 0)) (Df (1 - ↑q) (↑q) 0 0) -/ exact ⟨An_le kin_act kin_pos _, An_le ip_act ip_pos _⟩
lemma ell_D (s) (hs : s < 2) (q) (hq : q < 2) : |ell (sn s) (DD q)| ≤ amp s*rd q := by
  obtain ⟨w0,c0,a0,-⟩ := fa7 F s hs
  --> w0 : 0 < dW;  c0 : 0 < cS;  a0 : 0 ≤ amp s
  obtain ⟨r0,-,r⟩ := fa8 F q hq
  --> r0 : 0 ≤ rd q
  --> r : kap * (dT q + 2 * dS q) + cS * dS q + (4 * dl 0 + 2 * dl 1 + dl 2 + dW) * (dT q / 14 + 21 * dS q) ≤ rd q ^ 2
  obtain ⟨k,d,-⟩ := fa2 F
  --> k : 0 < kap;  d : ∀ c < 3, 0 < dl c
  refine (bd_of a0 (resid F s hs (v := DD q) (An_mem _))).trans (mul_le_mul_of_nonneg_left (sqrt_le_iff.2 ⟨r0,le_trans ?_ r⟩) a0)
  --> ⊢ (Rt (DD q)) (DD q) ≤ kap * (dT q + 2 * dS q) + cS * dS q + (4 * dl 0 + 2 * dl 1 + dl 2 + dW) * (dT q / 14 + 21 * dS q)
  obtain ⟨t,i⟩ := DD_bd F q
  --> t : (kin (DD q)) (DD q) ≤ dT q;  i : (ip (DD q)) (DD q) ≤ dS q
  generalize DD q = f at *
  --> f : S 3;  t : (kin f) f ≤ dT q;  i : (ip f) f ≤ dS q
  --> ⊢ (Rt f) f ≤ kap * (dT q + 2 * dS q) + cS * dS q + (4 * dl 0 + 2 * dl 1 + dl 2 + dW) * (dT q / 14 + 21 * dS q)
  rw [kin_eq, Fin.sum_univ_three] at t
  --> t : ((ki 0) f) f + ((ki 1) f) f + ((ki 2) f) f ≤ dT q
  have a (R i) : VN R i f f ≤ _ := Co_le (uw_one i) R 14 (by norm_num) f
  --> a : ∀ (R : Space) (i : Fin 3), ((VN R i) f) f ≤ (2 * ((ki i) f) f + 14 ^ 2 * (ip f) f) / (2 * 14)
  have b (i j) (h : i ≠ j) : VE i j f f ≤ _ := Co_le (ew_one h) 0 14 (by norm_num) f
  --> b : ∀ (i j : Fin 3), i ≠ j → ((VE i j) f) f ≤ (2 * ((ki i) f) f + 14 ^ 2 * (ip f) f) / (2 * 14)
  have d0 := d 0 (by norm_num); have d1 := d 1 (by norm_num); have d2 := d 2 (by norm_num)
  --> d0 : 0 < dl 0;  d1 : 0 < dl 1;  d2 : 0 < dl 2
  rw [Rt_eq]; fsimp; rw [VE_comm 0 2]
  --> ⊢ kap * (((ki 0) f) f + ((ki 1) f) f + ((ki 2) f) f + 2 * (ip f) f) + (dl 0 * 4 * (((VN RA 0) f) f + ((VN RA 1) f) f + ((VN RA 2) f) f) + dl 1 * 2 * (((VN RB 0) f) f + ((VN RB 1) f) f + ((VN RB 2) f) f) + dl 2 * (((VE 0 1) f) f + ((VE 2 0) f) f + ((VE 1 2) f) f)) + dW * (((VE 0 1) f) f + ((VE 2 0) f) f + ((VE 1 2) f) f) + cS * (ip f) f ≤ …
  linear_combination kap*(t+2*i)+cS*i+(4*dl 0+2*dl 1+dl 2+dW)*(t/14+21*i)+4*dl 0*(a RA 0+a RA 1+a RA 2)+2*dl 1*(a RB 0+a RB 1+a RB 2)+(dl 2+dW)*(b 0 1 (by decide)+b 2 0 (by decide)+b 1 2 (by decide))
lemma mbd (s) (hs : s < 2) : amp s^2-MM s ≤ hh 3 (ps 0) (ps 0)+sn s*(AA 3 (ps 0) (ps 0)+2*hh 3 (ps 0) (ps 1)) := by
  obtain ⟨-,-,-,e1,e2,a1,a2⟩ := fa2 F
  --> e1 : -18 ≤ En 3;  e2 : En 3 ≤ 0;  a1 : 0 ≤ an 3;  a2 : an 3 ≤ 2.5
  obtain ⟨-,-,o1,o2⟩ := scal F gd3
  --> o1 : |((hh 3) (YC gd3 (cz 3 0))) (YC gd3 (cz 3 0)) - out 3 4| ≤ err 3
  --> o2 : |((AA 3) (YC gd3 (cz 3 0))) (YC gd3 (cz 3 0)) + 2 * ((hh 3) (YC gd3 (cz 3 0))) (YC gd3 (cz 3 1)) - out 3 5| ≤ err 3
  have H (f) : |hh 3 f f| ≤ 1.06*kin f f+43*ip f f := by
    rw [hhH, abs_le]; /-> ⊢ -(1.06 * (kin f) f + 43 * (ip f) f) ≤ (HH f) f - En 3 * (ip f) f ∧ (HH f) f - En 3 * (ip f) f ≤ 1.06 * (kin f) f + 43 * (ip f) f -/ constructor <;> nlinarith [(HH_bd f).1, (HH_bd f).2, ip_pos f, kin_pos f]
  have A (f) : |AA 3 f f| ≤ 7*ip f f := by
    have a := ac_le f; have b := ac_ge f; norm_num at a b
    --> a : (ac f) f ≤ 3 * (ip f) f;  b : -(3 * (ip f) f) ≤ (ac f) f
    rw [AA_eq, abs_le]; /-> ⊢ -(7 * (ip f) f) ≤ 1.25 * ((ac f) f - an 3 * (ip f) f) ∧ 1.25 * ((ac f) f - an 3 * (ip f) f) ≤ 7 * (ip f) f -/ constructor <;> nlinarith [ip_pos f]
  have h0 := H (DD 0); have h1 := H (DD 1+(2:ℝ)•DD 0); have h2 := H (DD 1+(-2:ℝ)•DD 0); have h3 := A (DD 0)
  --> h0 : |((hh 3) (DD 0)) (DD 0)| ≤ 1.06 * (kin (DD 0)) (DD 0) + 43 * (ip (DD 0)) (DD 0)
  --> h1 : |((hh 3) (DD 1 + 2 • DD 0)) (DD 1 + 2 • DD 0)| ≤ 1.06 * (kin (DD 1 + 2 • DD 0)) (DD 1 + 2 • DD 0) + 43 * (ip (DD 1 + 2 • DD 0)) (DD 1 + 2 • DD 0)
  --> h2 : |((hh 3) (DD 1 + -2 • DD 0)) (DD 1 + -2 • DD 0)| ≤ 1.06 * (kin (DD 1 + -2 • DD 0)) (DD 1 + -2 • DD 0) + 43 * (ip (DD 1 + -2 • DD 0)) (DD 1 + -2 • DD 0)
  --> h3 : |((AA 3) (DD 0)) (DD 0)| ≤ 7 * (ip (DD 0)) (DD 0)
  have l1 := ell_D F s hs 0 two_pos; have l2 := ell_D F 0 two_pos 1 one_lt_two; have l3 := ell_D F 1 one_lt_two 1 one_lt_two
  --> l1 : |ell (sn s) (DD 0)| ≤ amp s * rd 0;  l2 : |ell (sn 0) (DD 1)| ≤ amp 0 * rd 1
  --> l3 : |ell (sn 1) (DD 1)| ≤ amp 1 * rd 1
  have y (q) : YC gd3 (cz 3 q) = ps q-DD q := by simp [ps]
  simp only [sq2 _ hh_symm, sq2 _ kin_symm, sq2 _ ip_symm] at h1 h2
  --> h1 : |((hh 3) (DD 1)) (DD 1) + 2 * 2 * ((hh 3) (DD 1)) (DD 0) + 2 ^ 2 * ((hh 3) (DD 0)) (DD 0)| ≤ 1.06 * ((kin (DD 1)) (DD 1) + 2 * 2 * (kin (DD 1)) (DD 0) + 2 ^ 2 * (kin (DD 0)) (DD 0)) + 43 * ((ip (DD 1)) (DD 1) + 2 * 2 * (ip (DD 1)) (DD 0) + 2 ^ 2 * (ip (DD 0)) (DD 0))
  --> h2 : |((hh 3) (DD 1)) (DD 1) + 2 * -2 * ((hh 3) (DD 1)) (DD 0) + (-2) ^ 2 * ((hh 3) (DD 0)) (DD 0)| ≤ 1.06 * ((kin (DD 1)) (DD 1) + 2 * -2 * (kin (DD 1)) (DD 0) + (-2) ^ 2 * (kin (DD 0)) (DD 0)) + 43 * ((ip (DD 1)) (DD 1) + 2 * -2 * (ip (DD 1)) (DD 0) + (-2) ^ 2 * (ip (DD 0)) (DD 0))
  simp only [y, map_sub, LinearMap.sub_apply, hh_symm (ps _) (DD _), AA_symm (ps _) (DD _), hh_symm (DD 1) (DD 0), abs_le, ell, MM, dN] at o1 o2 h0 h1 h2 h3 l1 l2 l3 ⊢
  --> o1 : -err 3 ≤ ((hh 3) (ps 0)) (ps 0) - ((hh 3) (DD 0)) (ps 0) - (((hh 3) (DD 0)) (ps 0) - ((hh 3) (DD 0)) (DD 0)) - out 3 4 ∧ ((hh 3) (ps 0)) (ps 0) - ((hh 3) (DD 0)) (ps 0) - (((hh 3) (DD 0)) (ps 0) - ((hh 3) (DD 0)) (DD 0)) - out 3 4 ≤ err 3
  --> h0 : -(1.06 * (kin (DD 0)) (DD 0) + 43 * (ip (DD 0)) (DD 0)) ≤ ((hh 3) (DD 0)) (DD 0) ∧ ((hh 3) (DD 0)) (DD 0) ≤ …
  --> h1 : -(… + …) ≤ ((hh 3) (DD 1)) (DD 1) + 2 * 2 * ((hh 3) (DD 0)) (DD 1) + 2 ^ 2 * ((hh 3) (DD 0)) (DD 0) ∧ ((hh 3) (DD 1)) (DD 1) + 2 * 2 * ((hh 3) (DD 0)) (DD 1) + 2 ^ 2 * ((hh 3) (DD 0)) (DD 0) ≤ 1.06 * ((kin (DD 1)) (DD 1) + 2 * 2 * (kin (DD 1)) (DD 0) + 2 ^ 2 * (kin (DD 0)) (DD 0)) + 43 * ((ip (DD 1)) (DD 1) + 2 * 2 * (ip (DD 1)) (DD 0) + 2 ^ 2 * (ip (DD 0)) (DD 0))
  --> h2 : -(… + …) ≤ ((hh 3) (DD 1)) (DD 1) + 2 * -2 * ((hh 3) (DD 0)) (DD 1) + (-2) ^ 2 * ((hh 3) (DD 0)) (DD 0) ∧ ((hh 3) (DD 1)) (DD 1) + 2 * -2 * ((hh 3) (DD 0)) (DD 1) + (-2) ^ 2 * ((hh 3) (DD 0)) (DD 0) ≤ 1.06 * ((kin (DD 1)) (DD 1) + 2 * -2 * (kin (DD 1)) (DD 0) + (-2) ^ 2 * (kin (DD 0)) (DD 0)) + 43 * ((ip (DD 1)) (DD 1) + 2 * -2 * (ip (DD 1)) (DD 0) + (-2) ^ 2 * (ip (DD 0)) (DD 0))
  --> h3 : -(7 * (ip (DD 0)) (DD 0)) ≤ ((AA 3) (DD 0)) (DD 0) ∧ ((AA 3) (DD 0)) (DD 0) ≤ 7 * (ip (DD 0)) (DD 0)
  --> l1 : -(amp s * rd 0) ≤ ((hh 3) (DD 0)) (ps 0) + sn s * (((hh 3) (DD 0)) (ps 1) + ((AA 3) (DD 0)) (ps 0)) ∧ ((hh 3) (DD 0)) (ps 0) + sn s * (((hh 3) (DD 0)) (ps 1) + ((AA 3) (DD 0)) (ps 0)) ≤ amp s * rd 0
  --> l2 : -(amp 0 * rd 1) ≤ ((hh 3) (DD 1)) (ps 0) + sn 0 * (((hh 3) (DD 1)) (ps 1) + ((AA 3) (DD 1)) (ps 0)) ∧ ((hh 3) (DD 1)) (ps 0) + sn 0 * (((hh 3) (DD 1)) (ps 1) + ((AA 3) (DD 1)) (ps 0)) ≤ amp 0 * rd 1
  --> l3 : -(amp 1 * rd 1) ≤ ((hh 3) (DD 1)) (ps 0) + sn 1 * (((hh 3) (DD 1)) (ps 1) + ((AA 3) (DD 1)) (ps 0)) ∧ ((hh 3) (DD 1)) (ps 0) + sn 1 * (((hh 3) (DD 1)) (ps 1) + ((AA 3) (DD 1)) (ps 0)) ≤ amp 1 * rd 1
  --> ⊢ amp s ^ 2 - (amp s ^ 2 - (out 3 4 + sn s * out 3 5 - 2 * err 3) + 2 * amp s * rd 0 + (amp 0 + amp 1) * rd 1 + 3 * (1.06 * dT 0 + 50 * dS 0) + (1.06 * dT 1 + 50 * dS 1) / 2) ≤ …
  obtain rfl|rfl : s = 0 ∨ s = 1 := by omega
  --> ⊢ amp 0 ^ 2 - (amp 0 ^ 2 - (out 3 4 + sn 0 * out 3 5 - 2 * err 3) + 2 * amp 0 * rd 0 + (amp 0 + amp 1) * rd 1 + 3 * (1.06 * dT 0 + 50 * dS 0) + (1.06 * dT 1 + 50 * dS 1) / 2) ≤ ((hh 3) (ps 0)) (ps 0) + sn 0 * …
  all_goals simp only [sn0, sn1] at l1 l2 l3 ⊢; linarith only [o1.1,o2.1,o2.2,h0.2,h1.1,h1.2,h2.1,h2.2,h3.1,h3.2,l1.1,l2.1,l2.2,l3.1,l3.2,(DD_bd F 0).1,(DD_bd F 0).2,(DD_bd F 1).1,(DD_bd F 1).2,ip_pos (DD 0),ip_pos (DD 1)]
lemma final {lo hi hi'} (h : lo ≤ an 3-(1.012*MM 0+0.000000001)/1.25 ∧ an 3+(1.012*MM 1+0.000000001)/1.25 ≤ hi) (hh' : hi < hi') : Claim lo ∧ ¬Claim hi' := by
  obtain ⟨n0,n1,n2,M⟩ := fa9 F
  --> n0 : out 3 4 + err 3 < 0;  n1 : 0.9999 ≤ out 3 2 - err 3;  n2 : out 3 3 + err 3 ≤ 15e-3
  --> M : ∀ s < 2, amp s ≤ 1e-2 ∧ 0 ≤ MM s ∧ MM s ≤ 4e-5
  obtain ⟨o0,o1,o2,-⟩ := scal F gd3
  --> o0 : |(ip (YC gd3 (cz 3 0))) (YC gd3 (cz 3 0)) - out 3 2| ≤ err 3
  --> o1 : |(ip (YC gd3 (cz 3 1))) (YC gd3 (cz 3 1)) - out 3 3| ≤ err 3
  --> o2 : |((hh 3) (YC gd3 (cz 3 0))) (YC gd3 (cz 3 0)) - out 3 4| ≤ err 3
  have p0 : 0.999 ≤ ip (ps 0) (ps 0) := by
    simp only [ps, map_add, LinearMap.add_apply, ip_symm (DD 0) (YC _ _)]
    --> ⊢ 0.999 ≤ (ip (YC gd3 (cz 3 0))) (YC gd3 (cz 3 0)) + (ip (YC gd3 (cz 3 0))) (DD 0) + ((ip (YC gd3 (cz 3 0))) (DD 0) + (ip (DD 0)) (DD 0))
    linarith [ip2 (YC gd3 (cz 3 0)) (DD 0) 4000, (abs_le.1 o0).1, (DD_bd F 0).2, (fa8 F 0 two_pos).2.1]
  have p1 : ip (ps 1) (ps 1) ≤ 0.02 := by
    simp only [ps, map_add, LinearMap.add_apply, ip_symm (DD 1) (YC _ _)]
    --> ⊢ (ip (YC gd3 (cz 3 1))) (YC gd3 (cz 3 1)) + (ip (YC gd3 (cz 3 1))) (DD 1) + ((ip (YC gd3 (cz 3 1))) (DD 1) + (ip (DD 1)) (DD 1)) ≤ 2e-2
    linarith [ip2 (YC gd3 (cz 3 1)) (DD 1) (-100), (abs_le.1 o1).2, (DD_bd F 1).2, (fa8 F 1 one_lt_two).2.1]
  obtain ⟨w,hw⟩ := gap F
  --> w : S 3 →ₗ[ℝ] ℝ
  --> hw : ∀ v ∈ As, w v = 0 → ∀ s < 2, 0 ≤ al s * (ip v) v + ((q0 s 0) v) v + ((q0 s 1) v) v + ((q0 s 2) v) v + (1 - dl 2 - dW) * (((VE 0 1) v) v + ((VE 0 2) v) v + ((VE 1 2) v) v)
  have Gp (v) (hv : v ∈ As) (z : w v = 0) (s) (hs : s < 2) : Rt v v+0.005*ip v v ≤ hh 3 v v+sn s*AA 3 v v := by
    rw [← sub_nonneg]; refine (hw v hv z s hs).trans_eq ?_
    --> ⊢ al s * (ip v) v + ((q0 s 0) v) v + ((q0 s 1) v) v + ((q0 s 2) v) v + (1 - dl 2 - dW) * (((VE 0 1) v) v + ((VE 0 2) v) v + ((VE 1 2) v) v) = ((hh 3) v) v + sn s * ((AA 3) v) v - ((Rt v) v + 5e-3 * (ip v) v)
    rw [Rt_eq, al]; fsimp; ring
  obtain ⟨a0,m0,m0'⟩ := M 0 two_pos
  --> a0 : amp 0 ≤ 1e-2;  m0 : 0 ≤ MM 0;  m0' : MM 0 ≤ 4e-5
  obtain ⟨a1,m1,m1'⟩ := M 1 one_lt_two
  --> a1 : amp 1 ≤ 1e-2;  m1 : 0 ≤ MM 1;  m1' : MM 1 ≤ 4e-5
  have w0 : w (ps 0) ≠ 0 := fun z => by
    --> z : w (ps 0) = 0  ⊢ False
    have a := Gp _ (ps_mem 0) z 0 two_pos; have b := Gp _ (ps_mem 0) z 1 one_lt_two
    --> a : (Rt (ps 0)) (ps 0) + 5e-3 * (ip (ps 0)) (ps 0) ≤ ((hh 3) (ps 0)) (ps 0) + sn 0 * ((AA 3) (ps 0)) (ps 0)
    --> b : (Rt (ps 0)) (ps 0) + 5e-3 * (ip (ps 0)) (ps 0) ≤ ((hh 3) (ps 0)) (ps 0) + sn 1 * ((AA 3) (ps 0)) (ps 0)
    have c := resid F 0 two_pos (ps_mem 0) (1/2); have d := resid F 1 one_lt_two (ps_mem 0) (1/2)
    --> c : 2 * (1 / 2) * ell (sn 0) (ps 0) ≤ (Rt (ps 0)) (ps 0) + (1 / 2) ^ 2 * amp 0 ^ 2
    --> d : 2 * (1 / 2) * ell (sn 1) (ps 0) ≤ (Rt (ps 0)) (ps 0) + (1 / 2) ^ 2 * amp 1 ^ 2
    simp only [ell, sn0, sn1] at a b c d
    --> a : (Rt (ps 0)) (ps 0) + 5e-3 * (ip (ps 0)) (ps 0) ≤ ((hh 3) (ps 0)) (ps 0) + 1 * ((AA 3) (ps 0)) (ps 0)
    --> b : (Rt (ps 0)) (ps 0) + 5e-3 * (ip (ps 0)) (ps 0) ≤ ((hh 3) (ps 0)) (ps 0) + -1 * ((AA 3) (ps 0)) (ps 0)
    --> c : 2 * (1 / 2) * (((hh 3) (ps 0)) (ps 0) + 1 * (((hh 3) (ps 0)) (ps 1) + ((AA 3) (ps 0)) (ps 0))) ≤ …
    --> d : 2 * (1 / 2) * (((hh 3) (ps 0)) (ps 0) + -1 * (((hh 3) (ps 0)) (ps 1) + ((AA 3) (ps 0)) (ps 0))) ≤ …
    linarith [pow_le_pow_left₀ (fa7 F 0 two_pos).2.2.1 a0 2, pow_le_pow_left₀ (fa7 F 1 one_lt_two).2.2.1 a1 2]
  refine claim hh' (E := En 3) (YC_mem (cz 3 0)) (by have := (abs_le.1 o2).2; rw [hhH] at this; linarith) fun η e0 V => ?_
  --> η : ℝ;  e0 : 0 ≤ η;  V : ∀ f ∈ As, (En 3 - η) * (ip f) f ≤ (HH f) f
  --> ⊢ ∃ ε > 0, ∀ u ∈ As, (ip u) u = 1 → (HH u) u ≤ En 3 - η + ε → lo ≤ (ac u) u ∧ (ac u) u ≤ hi
  obtain ⟨θ,t0,t1⟩ := exists_pos_mul_lt (a := (1e-10:ℝ)) (by norm_num) (hh 3 (ps 1) (ps 1)+η*ip (ps 1) (ps 1))
  --> θ : ℝ;  t0 : 0 < θ;  t1 : (((hh 3) (ps 1)) (ps 1) + η * (ip (ps 1)) (ps 1)) * θ < 1e-10
  refine ⟨min 1e-10 (θ*1e-10), by positivity, fun u hu u1 ue => ?_⟩
  --> u : S 3;  hu : u ∈ As;  u1 : (ip u) u = 1;  ue : (HH u) u ≤ En 3 - η + min 1e-10 (θ * 1e-10)
  obtain ⟨t,v,hv,wv,e⟩ : ∃ (t : ℝ) (v : S 3), v ∈ As ∧ w v = 0 ∧ u = v+t•ps 0 := ⟨w u/w (ps 0), u-(w u/w (ps 0))•ps 0, sub_mem hu (As.smul_mem _ (ps_mem 0)), by simp [w0], by simp⟩
  have ue : hh 3 u u+η ≤ min 1e-10 (θ*1e-10) := by rw [hhH, u1]; /-> ⊢ (HH u) u - En 3 * 1 + η ≤ min 1e-10 (θ * 1e-10) -/ linarith
  rw [le_min_iff] at ue
  --> ue : ((hh 3) u) u + η ≤ 1e-10 ∧ ((hh 3) u) u + η ≤ θ * 1e-10
  have K (s) (hs : s < 2) : 0.005*ip v v-t^2*MM s ≤ hh 3 u u+sn s*(AA 3 u u+2*t*hh 3 u (ps 1)) := by
    have r := resid F s hs hv (-t)
    --> r : 2 * -t * ell (sn s) v ≤ (Rt v) v + (-t) ^ 2 * amp s ^ 2
    rw [e, sq2 _ hh_symm, sq2 _ AA_symm]; simp only [ell, map_add, map_smul, LinearMap.add_apply, LinearMap.smul_apply, smul_eq_mul] at r ⊢
    --> r : 2 * -t * (((hh 3) v) (ps 0) + sn s * (((hh 3) v) (ps 1) + ((AA 3) v) (ps 0))) ≤ (Rt v) v + (-t) ^ 2 * amp s ^ 2
    --> ⊢ 5e-3 * (ip v) v - t ^ 2 * MM s ≤ ((hh 3) v) v + 2 * t * ((hh 3) v) (ps 0) + t ^ 2 * ((hh 3) (ps 0)) (ps 0) + sn s * (((AA 3) v) v + 2 * t * ((AA 3) v) (ps 0) + t ^ 2 * ((AA 3) (ps 0)) (ps 0) + 2 * t * (((hh 3) v) (ps 1) + t * ((hh 3) (ps 0)) (ps 1)))
    linear_combination r+Gp v hv wv s hs+t^2*mbd F s hs
  have K0 := K 0 two_pos; have K1 := K 1 one_lt_two
  --> K0 : 5e-3 * (ip v) v - t ^ 2 * MM 0 ≤ ((hh 3) u) u + sn 0 * (((AA 3) u) u + 2 * t * ((hh 3) u) (ps 1))
  --> K1 : 5e-3 * (ip v) v - t ^ 2 * MM 1 ≤ ((hh 3) u) u + sn 1 * (((AA 3) u) u + 2 * t * ((hh 3) u) (ps 1))
  simp only [sn0, sn1, AA_eq, u1] at K0 K1
  --> K0 : 5e-3 * (ip v) v - t ^ 2 * MM 0 ≤ ((hh 3) u) u + 1 * (1.25 * ((ac u) u - an 3 * 1) + 2 * t * ((hh 3) u) (ps 1))
  --> K1 : 5e-3 * (ip v) v - t ^ 2 * MM 1 ≤ ((hh 3) u) u + -1 * (1.25 * ((ac u) u - an 3 * 1) + 2 * t * ((hh 3) u) (ps 1))
  have T : t^2 ≤ 1.012+101.2*ip v v := by
    have a := ip2 v (ps 0) (t/101)
    --> a : 0 ≤ (ip v) v + 2 * (t / 101) * (ip v) (ps 0) + (t / 101) ^ 2 * (ip (ps 0)) (ps 0)
    have b := u1; rw [e, sq2 _ ip_symm] at b
    --> b : (ip v) v + 2 * t * (ip v) (ps 0) + t ^ 2 * (ip (ps 0)) (ps 0) = 1
    linarith only [a, b, mul_le_mul_of_nonneg_left p0 (sq_nonneg t), ip_pos v]
  have T0 := mul_le_mul_of_nonneg_right T m0; have T1 := mul_le_mul_of_nonneg_right T m1
  --> T0 : t ^ 2 * MM 0 ≤ (1.012 + 101.2 * (ip v) v) * MM 0
  --> T1 : t ^ 2 * MM 1 ≤ (1.012 + 101.2 * (ip v) v) * MM 1
  have U0 := mul_le_mul_of_nonneg_right m0' (ip_pos v); have U1 := mul_le_mul_of_nonneg_right m1' (ip_pos v)
  --> U0 : MM 0 * (ip v) v ≤ 4e-5 * (ip v) v;  U1 : MM 1 * (ip v) v ≤ 4e-5 * (ip v) v
  have t6 : t^2 ≤ 6 := by linarith only [K0,K1,T0,T1,U0,U1,T,m0',m1',ue.1,e0]
  have Q (t : ℝ) (t6 : t^2 ≤ 6) : hh 3 u u+2*t*hh 3 u (ps 1) ≤ 1e-9 := by
    have V (f) (h : f ∈ As) : 0 ≤ hh 3 f f+η*ip f f := by rw [hhH]; /-> ⊢ 0 ≤ (HH f) f - En 3 * (ip f) f + η * (ip f) f -/ linarith [V f h]
    have a := V _ (add_mem hu (As.smul_mem (-θ*t) (ps_mem 1)))
    --> a : 0 ≤ ((hh 3) (u + (-θ * t) • ps 1)) (u + (-θ * t) • ps 1) + η * (ip (u + (-θ * t) • ps 1)) (u + (-θ * t) • ps 1)
    rw [sq2 _ hh_symm, sq2 _ ip_symm, u1] at a
    --> a : 0 ≤ ((hh 3) u) u + 2 * (-θ * t) * ((hh 3) u) (ps 1) + (-θ * t) ^ 2 * ((hh 3) (ps 1)) (ps 1) + η * (1 + 2 * (-θ * t) * (ip u) (ps 1) + (-θ * t) ^ 2 * (ip (ps 1)) (ps 1))
    have b : 2*t*(hh 3 u (ps 1)+η*ip u (ps 1)) ≤ 7e-10 := le_of_mul_le_mul_left (by linear_combination a+ue.2+θ*t^2*t1.le+θ*1e-10*t6) t0
    have c : 0 ≤ 1+2*t*ip u (ps 1) := by linarith only [ip2 u (ps 1) (2*t), u1, mul_le_mul t6 p1 (ip_pos _) (by norm_num)]
    linarith only [b, mul_nonneg e0 c, ue.1]
  have q0 := Q t t6; have q1 := Q (-t) (by simpa)
  --> q0 : ((hh 3) u) u + 2 * t * ((hh 3) u) (ps 1) ≤ 1e-9
  --> q1 : ((hh 3) u) u + 2 * -t * ((hh 3) u) (ps 1) ≤ 1e-9
  obtain ⟨h1,h2⟩ := h
  --> h1 : lo ≤ an 3 - (1.012 * MM 0 + 1e-9) / 1.25;  h2 : an 3 + (1.012 * MM 1 + 1e-9) / 1.25 ≤ hi
  norm_num at h1 h2
  --> h1 : lo ≤ an 3 - (253 / 250 * MM 0 + 1 / 1000000000) / (5 / 4)
  --> h2 : an 3 + (253 / 250 * MM 1 + 1 / 1000000000) / (5 / 4) ≤ hi
  constructor
  --> ⊢ lo ≤ (ac u) u
  · linarith only [q0,K0,T0,U0,h1,ip_pos v]
  --> ⊢ (ac u) u ≤ hi
  · linarith only [q1,K1,T1,U1,h2,ip_pos v]
end
end Z
end

theorem main : Facts → Claim (2.428880278) ∧ ¬Claim (2.4289393541) :=
  fun F => Z.final F (Z.fa10 F) (by norm_num)
```
